# Critical point of an anisotropic Ising model in three dimensions: bounds proved in Lean

## Problem

The ferromagnetic Ising model on Z³ has nearest-neighbour couplings 1, 3/4 and 1/2 along the three axes, and no field. A configuration σ of spins ±1 has weight exp(β Σ J σ(x) σ(y)), summed over the bonds. The number is the critical inverse temperature: the infimum of the β at which the spontaneous magnetisation is positive. It is less than 1.

## Result

The exact value is between 0.292807 and 0.30571. The gap is 4.2% of its size.

## The claim in Lean 4

```lean
import Mathlib

namespace Problem

noncomputable section

abbrev Site := Fin 3 → ℤ

def box (n : ℕ) : Finset Site := Fintype.piFinset fun _ => Finset.Icc (-(n : ℤ)) n

def coupling : Fin 3 → ℝ := ![1, 3 / 4, 1 / 2]

/-- A configuration is given by its set `S` of minus spins. -/
def spin (S : Finset Site) (x : Site) : ℝ := if x ∈ S then -1 else 1

/-- The sum includes every bond that touches `box n`. -/
def weight (β : ℝ) (n : ℕ) (S : Finset Site) : ℝ :=
  Real.exp (β * ∑ x ∈ box (n + 1), ∑ i : Fin 3, coupling i * spin S x * spin S (x + Pi.single i 1))

/-- The mean spin at the origin, when all spins outside `box n` are plus. -/
def magnetisation (β : ℝ) (n : ℕ) : ℝ :=
  (∑ S ∈ (box n).powerset, spin S 0 * weight β n S) / ∑ S ∈ (box n).powerset, weight β n S

def Ordered (β : ℝ) : Prop := ∃ c : ℝ, 0 < c ∧ ∀ n, c ≤ magnetisation β n

end

end Problem

noncomputable def value : ℝ :=
  sInf (insert 1 {β : ℝ | 0 ≤ β ∧ Problem.Ordered β})

def Lower (b : ℝ) : Prop := b ≤ value

def Upper (b : ℝ) : Prop := value ≤ b
```

## Numerical facts for the lower bound

These assertions were checked in ball arithmetic. The proof assumes them, as the proposition `Facts` about exact real numbers, with their definitions in the namespace `Numerics`. A body of `...` stands for an array in the certificate.

```python
def nx(i:Nat,j:Nat)->Nat:...
def od(i:Nat)->Nat:...
def oi(i:Nat)->Nat:...
def tn(i:Nat)->Nat:...
def nd(i:Nat)->Nat:...
def tr(i:Nat,j:Nat)->Nat:...
def sc(i:Nat)->Nat:...
def en(i:Nat,j:Nat)->Nat:...
def ek(i:Nat)->Nat:...
def fd(i:Nat)->Nat:...
def lb(i:Nat,j:Nat)->Nat:...
def wd(i:Nat)->Nat:...
def fs(i:Nat)->Nat:...
def V(i:Nat)->Real:...
bits=64
N=302486
K=114
NS=55
M=13824
be=0.292807
def co(c:Nat,i:Nat)->Nat:return c%24 if i==0 else c//24%24 if i==1 else c//576
@table(6)
def ed(l:Nat)->Nat:return 7212+24**(od(l)//2)-od(l)%2*2*24**(od(l)//2)
@table(K)
def ec(k:Nat)->Nat:return sc(en(k,0))+sc(en(k,1))-7212
@table(64)
def p2(k:Nat)->Nat:return 2**k
def wo(v:Nat,w:Nat)->Nat:return 0 if v==0 else wo(v-1-(tr(0,v)-1),w)+(p2(tr(1,v)%64) if tr(1,v)//64==w else 0)
@table(N,216)
def bs(i:Nat,w:Nat)->Nat:return wo(nd(i),w)
def hs(i:Nat,c:Nat)->Nat:return 0 if bs(i,c//64)==0 else bs(i,c//64)//p2(c%64)%2
@table(K+1)
def of(k:Nat)->Nat:return sum(wd(l) for l in range(k))
def lab(k:Nat,c:Nat,a:Nat)->Nat:return lb(a//8,of(k)+c)//p2(a%8)
def ff(o:Nat,c:Nat,b:Nat)->Nat:return fd(o+c)%1048576 if b==0 else fd(o+c)//1048576
def nl(k:Nat,c:Nat,b:Nat,a:Nat)->Nat:return lab(k+1,c,a)+(b if a==en(k,0) else 0)+(b if a==en(k,1) else 0)
@table(K+1,1025)
def er(k:Nat,c:Nat)->Nat:return 0 if k==0 else 0 if wd(k)<=c or c==0 else er(k-1,ff(of(k),c,0))+tn(od(ek(k-1))//2)*er(k-1,ff(of(k),c,1))//16777216+2
def tk(i:Nat,j:Nat,k:Nat)->Nat:return tn(od(ek(k))//2) if hs(i,ec(k))+sum(1 if ec(k)==ed(l) else 0 for l in range(j))==0 else 0
def mp(j:Nat,g:Nat,c:Nat)->Nat:return sum(24**i*((co(c,i) if g//2**i%2==0 else 24-co(c,i))+2*co(ed(j),i)-24) for i in range(3))
def Z0(i:Nat,j:Nat)->Nat:
 @table(K)
 def t(k:Nat)->Nat:return tk(i,j,k)
 def T0(c:Nat)->Nat:return 0 if c==0 else 68719476736
 def T1(c:Nat)->Nat:return 0 if c==0 else T0(ff(2,c,0))+t(0)*T0(ff(2,c,1))//16777216
 @table(3)
 def T2(c:Nat)->Nat:return 0 if c==0 else T1(ff(5,c,0))+t(1)*T1(ff(5,c,1))//16777216
 def T3(c:Nat)->Nat:return 0 if c==0 else T2(ff(8,c,0))+t(2)*T2(ff(8,c,1))//16777216
 @table(5)
 def T4(c:Nat)->Nat:return 0 if c==0 else T3(ff(13,c,0))+t(3)*T3(ff(13,c,1))//16777216
 @table(9)
 def T5(c:Nat)->Nat:return 0 if c==0 else T4(ff(18,c,0))+t(4)*T4(ff(18,c,1))//16777216
 @table(9)
 def T6(c:Nat)->Nat:return 0 if c==0 else T5(ff(27,c,0))+t(5)*T5(ff(27,c,1))//16777216
 … (162 more lines like those above)
 def T114(c:Nat)->Nat:return 0 if c==0 else T113(ff(28265,c,0))+t(113)*T113(ff(28265,c,1))//16777216
 return T114(1)
… (the rest is unrolled code or a table)
@table(N,7)
def Z1(i:Nat,j:Nat)->Nat:return Z0(i,j) if j==0 or hs(i,ed(j-1))==0 else 0
def Z(i:Nat,j:Nat)->Nat:return Z1(i,0) if j==0 else Z1(i,j) if hs(i,ed(j-1))==0 else Z(i,j-1)
def oo(k:Nat)->Nat:return 2 if k==0 else 5 if k==1 else 8 if k==2 else 13 if k==3 else 18 if k==4 else 27 if k==5 else 36 if k==6 else 45 if k==7 else 62 if k==8 else 79 if k==9 else 96 if k==10 else 113 if k==11 else 130 if k==12 else 147 if k==13 else 164 if k==14 else 197 if k==15 else 230 if k==16 else 295 if k==17 else 360 if k==18 else 489 if k==19 else 618 if k==20 else 747 if k==21 else 876 if k==22 else 1133 if k==23 else 1390 if k==24 else 1647 if k==25 else 1904 if k==26 else 2161 if k==27 else 2674 if k==28 else 3187 if k==29 else 3700 if k==30 else 4213 if k==31 else 4726 if k==32 else 5239 if k==33 else 5752 if k==34 else 6265 if k==35 else 6778 if k==36 else 7291 if k==37 else 7804 if k==38 else 8317 if k==39 else 8830 if k==40 else 9343 if k==41 else 9856 if k==42 else 10369 if k==43 else 10626 if k==44 else 10883 if k==45 else 11140 if k==46 else 11397 if k==47 else 11654 if k==48 else 11911 if k==49 else 12168 if k==50 else 12425 if k==51 else 12682 if k==52 else 12939 if k==53 else 13196 if k==54 else 13453 if k==55 else 13710 if k==56 else 13967 if k==57 else 14224 if k==58 else 14481 if k==59 else 14738 if k==60 else 14995 if k==61 else 15508 if k==62 else 16021 if k==63 else 17046 if k==64 else 17559 if k==65 else 18072 if k==66 else 18585 if k==67 else 19098 if k==68 else 19611 if k==69 else 20124 if k==70 else 20637 if k==71 else 21662 if k==72 else 22175 if k==73 else 22688 if k==74 else 22945 if k==75 else 23202 if k==76 else 23459 if k==77 else 23716 if k==78 else 23973 if k==79 else 24230 if k==80 else 24487 if k==81 else 24744 if k==82 else 25001 if k==83 else 25258 if k==84 else 25515 if k==85 else 25772 if k==86 else 26029 if k==87 else 26286 if k==88 else 26543 if k==89 else 26800 if k==90 else 26929 if k==91 else 27058 if k==92 else 27187 if k==93 else 27316 if k==94 else 27445 if k==95 else 27574 if k==96 else 27703 if k==97 else 27832 if k==98 else 27897 if k==99 else 27962 if k==100 else 28027 if k==101 else 28060 if k==102 else 28093 if k==103 else 28126 if k==104 else 28159 if k==105 else 28192 if k==106 else 28209 if k==107 else 28226 if k==108 else 28243 if k==109 else 28252 if k==110 else 28257 if k==111 else 28262 if k==112 else 28265 if k==113 else 0
assert all(od(l)<6 and oi(l)<6 and od(oi(l))==l and ed(l)<M and all(co(ed(l),i)==(13-od(l)%2*2 if i==od(l)//2 else 12) for i in range(3)) for l in range(6))
assert all(sc(a)<13824 and all(sc(a)!=sc(b) or a==b for b in range(NS)) for a in range(NS))
assert all(oo(k)==of(k+1) and ek(k)<6 and ec(k)<M and all(ec(l)!=ec(k) for l in range(k)) and all(en(k,b)<NS and fs(en(k,b))<=k for b in range(2)) and all(co(sc(en(k,1)),i)+12==co(sc(en(k,0)),i)+co(ed(ek(k)),i) and co(ec(k),i)+12==co(sc(en(k,0)),i)+co(sc(en(k,1)),i) for i in range(3)) for k in range(K))
assert all(c==0 or (sum(nl(k,c,b,a)%2 if fs(a)==k else 0 for a in range(NS))!=0 if ff(of(k+1),c,b)==0 else ff(of(k+1),c,b)<wd(k) and all(nl(k,c,b,a)%2==lab(k,ff(of(k+1),c,b),a)%2 for a in range(NS))) for k in range(K) for c in range(wd(k+1)) for b in range(2))
assert wd(0)==2 and wd(K)==2 and all(lab(0,1,a)==0 and lab(K,1,a)==0 for a in range(NS)) and all(hs(0,c)==0 for c in range(M))
assert all(tn(i)<16777216 and (exp(be*(1-i/4))-exp(-(be*(1-i/4))))/(exp(be*(1-i/4))+exp(-(be*(1-i/4))))<=tn(i)/16777216 for i in range(3))
assert all(nx(i,j)//8<N and all(hs(nx(i,j)//8,c)==0 or mp(j,nx(i,j),c)<M and hs(i,mp(j,nx(i,j),c))+sum(1 if mp(j,nx(i,j),c)==ed(l) else 0 for l in range(j+1))!=0 and all(co(mp(j,nx(i,j),c),a)+24==co(c,a)+2*co(ed(j),a) if nx(i,j)//2**a%2==0 else co(mp(j,nx(i,j),c),a)+co(c,a)==2*co(ed(j),a) for a in range(3)) for c in range(M)) for i in range(N) for j in range(6))
assert all(0<V(i) and sum(tn(od(j)//2)/16777216*(Z(i,j+1)+er(K,1))*V(nx(i,j)//8) if hs(i,ed(j))==0 else 0 for j in range(6))<=0.9999999*V(i)*Z(i,0) for i in range(N))
```

The certificate's arrays, by value or by size: V: 302486; nx: 302486 × 6; od = [1, 0, 3, 2, 5, 4]; oi = [1, 0, 3, 2, 5, 4]; tn = [4776843, 3626353, 2438940]; nd: 302486; tr: 2 × 848212; sc: 55; en: 114 × 2; ek: 114; fd: 28267; lb: 7 × 28267; wd: 115; fs: 55.

## Proof for the lower bound

Comments that start with `-->` or `/->` are Lean's own output: what is new in the first goal and its hypotheses before the next tactic, apart from very long entries. In them, … is a subterm that hasn't changed since that goal or hypothesis was last shown.

```lean
section -- Base

noncomputable section
open Finset Problem symmDiff Classical
notation "bx" => Problem.box
abbrev Ob := Finset Site → ℝ
def Ch (f : Ob) : Prop := (∀ S T, f (S ∆ T) = f S * f T) ∧ ∀ S, f S * f S = 1
lemma ch1 : Ch 1 := by simp [Ch]
lemma Ch.mul {f g} (a : Ch f) (b : Ch g) : Ch (f*g) := by simp only [Ch, Pi.mul_apply] at *; /-> a : (∀ (S T : Finset Site), f (S ∆ T) = f S * f T) ∧ ∀ (S : Finset Site), f S * f S = 1;  b : (∀ (S T : Finset Site), g (S ∆ T) = g S * g T) ∧ ∀ (S : Finset Site), g S * g S = 1  ⊢ (∀ (S T : Finset Site), f (S ∆ T) * g (S ∆ T) = f S * g S * (f T * g T)) ∧ ∀ (S : Finset Site), f S * g S * (f S * g S) = 1 -/ grind
def sp (x : Site) : Ob := (spin · x)
lemma chs (x) : Ch (sp x) := by simp only [Ch, sp, spin, mem_symmDiff]; /-> ⊢ (∀ (S T : Finset Site), (if x ∈ S ∧ x ∉ T ∨ x ∈ T ∧ x ∉ S then -1 else 1) = (if x ∈ S then -1 else 1) * if x ∈ T then -1 else 1) ∧ ∀ (S : Finset Site), ((if x ∈ S then -1 else 1) * if x ∈ S then -1 else 1) = 1 -/ grind
lemma shf {B T : Finset Site} (h : T ∈ B.powerset) (f : Ob) : ∑ S ∈ B.powerset, f (S ∆ T) = ∑ S ∈ B.powerset, f S := by
  apply sum_nbij' (· ∆ T) (· ∆ T) <;> simp [subset_iff, mem_symmDiff] <;> grind
section
variable {ι : Type} (B : Finset Site) (E : Finset ι) (b : ι → Ob) (t u : ι → ℝ)
def Zs (f : Ob) := ∑ S ∈ B.powerset, f S * ∏ e ∈ E, (1 + t e * b e S)
variable {b t u} (hb : ∀ e, Ch (b e))
include hb
lemma gks {f} (hf : Ch f) (h : ∀ e, 0 ≤ u e ∧ 0 ≤ t e) : 0 ≤ ∑ S ∈ B.powerset, f S * ∏ e ∈ E, (u e + t e * b e S) := by
  induction' E using Finset.induction with a E ha I generalizing f
  --> ⊢ 0 ≤ ∑ S ∈ B.powerset, f S * ∏ e ∈ ∅, (u e + t e * b e S)
  · have := sum_congr rfl fun T h => shf (B:=B) h f
    --> this : ∑ T ∈ B.powerset, ∑ S ∈ B.powerset, f (S ∆ T) = ∑ T ∈ B.powerset, ∑ S ∈ B.powerset, f S
    simp [hf.1, ← sum_mul, ← mul_sum] at this ⊢
    --> this : ∑ i ∈ B.powerset, f i = 2 ^ #B ∨ ∑ i ∈ B.powerset, f i = 0  ⊢ 0 ≤ ∑ S ∈ B.powerset, f S
    rcases this with g|g <;> simp [g]
  --> a : ι;  ha : a ∉ E;  I : ∀ {f : Ob}, Ch f → 0 ≤ ∑ S ∈ B.powerset, f S * ∏ e ∈ E, (u e + t e * b e S)
  --> ⊢ 0 ≤ ∑ S ∈ B.powerset, f S * ∏ e ∈ insert a E, (u e + t e * b e S)
  refine (add_nonneg (mul_nonneg (h a).1 (I hf)) (mul_nonneg (h a).2 (I (hf.mul (hb a))))).trans_eq ?_
  --> ⊢ u a * ∑ S ∈ B.powerset, f S * ∏ e ∈ E, (u e + t e * b e S) + t a * ∑ S ∈ B.powerset, (f * b a) S * ∏ e ∈ E, (u e + t e * b e S) = …
  simp only [mul_sum, ← sum_add_distrib, prod_insert ha, Pi.mul_apply]; congr! 1; /-> a✝ : x✝ ∈ B.powerset  ⊢ u a * (f x✝ * ∏ e ∈ E, (u e + t e * b e x✝)) + t a * (f x✝ * b a x✝ * ∏ e ∈ E, (u e + t e * b e x✝)) = f x✝ * ((u a + t a * b a x✝) * ∏ e ∈ E, (u e + t e * b e x✝)) -/ ring
lemma Zpos (h : ∀ e, |t e| < 1) : 0 < Zs B E b t 1 :=
  sum_pos (fun S _ => mul_pos one_pos (prod_pos fun e _ => by rcases mul_self_eq_one_iff.1 ((hb e).2 S) with g|g <;> rw [g] <;> grind)) ⟨∅, by simp⟩
lemma gin2 {f} (c : ℝ) (hc : c*c = 1) (hf : Ch f) (h : ∀ e, |u e| ≤ t e ∧ t e < 1) : c * Zs B E b u f / Zs B E b u 1 ≤ Zs B E b t f / Zs B E b t 1 := by
  rw [div_le_div_iff₀ (Zpos _ _ hb (by grind)) (Zpos _ _ hb (by grind)), mul_assoc, mul_comm (Zs ..)]
  --> ⊢ c * (Zs B E b t 1 * Zs B E b u f) ≤ Zs B E b t f * Zs B E b u 1
  have k (f g) : Zs B E b t f * Zs B E b u g = ∑ T ∈ B.powerset, ∑ S ∈ B.powerset, g (T ∆ S) * f S * ∏ e ∈ E, (1+t e*u e*b e T + (t e+u e*b e T)*b e S) := by
    rw [Zs, Zs, sum_mul_sum, eq_comm, sum_comm]; refine sum_congr rfl fun S h => Eq.trans ?_ (shf h _)
    --> S : Finset Site;  h : S ∈ B.powerset
    --> ⊢ ∑ x ∈ B.powerset, g (x ∆ S) * f S * ∏ e ∈ E, (1 + t e * u e * b e x + (t e + u e * b e x) * b e S) = ∑ S_1 ∈ B.powerset, (f S * ∏ e ∈ E, (1 + t e * b e S)) * (g (S_1 ∆ S) * ∏ e ∈ E, (1 + u e * b e (S_1 ∆ S)))
    congr! 1 with T; rw [mul_mul_mul_comm, mul_comm (f S), ← prod_mul_distrib]; congr! 2 with e
    --> T : Finset Site;  a✝¹ : T ∈ B.powerset;  e : ι;  a✝ : e ∈ E
    --> ⊢ 1 + t e * u e * b e T + (t e + u e * b e T) * b e S = (1 + t e * b e S) * (1 + u e * b e (T ∆ S))
    have := (hb e).2 S; rw [(hb e).1]; /-> this : b e S * b e S = 1  ⊢ 1 + t e * u e * b e T + (t e + u e * b e T) * b e S = (1 + t e * b e S) * (1 + u e * (b e T * b e S)) -/ grobner
  rw [k, k, mul_sum]; gcongr 1 with T; simp only [hf.1, Pi.one_apply, one_mul, mul_assoc (f T), mul_one, ← mul_sum, ← mul_assoc c]
  --> T : Finset Site;  a✝ : T ∈ B.powerset
  --> ⊢ c * f T * ∑ i ∈ B.powerset, f i * ∏ e ∈ E, (1 + t e * u e * b e T + (t e + u e * b e T) * b e i) ≤ ∑ x ∈ B.powerset, f x * ∏ e ∈ E, (1 + t e * u e * b e T + (t e + u e * b e T) * b e x)
  refine mul_le_of_le_one_left (gks _ _ hb hf fun e => ?_) (by nlinarith [hf.2 T, sq_nonneg (c-f T)])
  --> e : ι  ⊢ 0 ≤ 1 + t e * u e * b e T ∧ 0 ≤ t e + u e * b e T
  have := h e; rw [abs_le] at this
  --> this : (-t e ≤ u e ∧ u e ≤ t e) ∧ t e < 1
  rcases mul_self_eq_one_iff.1 ((hb e).2 T) with g|g <;> rw [g] <;> constructor <;> nlinarith
lemma gin {f} (hf : Ch f) (h : ∀ e, |u e| ≤ t e ∧ t e < 1) : Zs B E b u f / Zs B E b u 1 ≤ Zs B E b t f / Zs B E b t 1 := by simpa using gin2 B E hb 1 (by simp) hf h
end
abbrev ee (i : Fin 3) : Site := Pi.single i 1
def bd (e : Site × Fin 3) := sp e.1 * sp (e.1 + ee e.2)
lemma chb (e) : Ch (bd e) := (chs _).mul (chs _)
lemma exs (k : ℝ) {s : ℝ} (h : s*s = 1) : (k*s).exp = k.cosh * (1 + k.tanh*s) := by
  rw [Real.tanh_eq_sinh_div_cosh]; field_simp; /-> ⊢ Real.exp (k * s) = Real.cosh k + s * Real.sinh k -/ rcases mul_self_eq_one_iff.1 h with g|g <;> simp [g, ← sub_eq_add_neg]
def Zb (n) := Zs (bx n) (bx (n+1) ×ˢ univ) bd
lemma Zexp (β n) (f : Ob) (s : _ → ℝ) (h : ∀ e, s e*s e = 1) : ∑ S ∈ (bx n).powerset, f S * (∑ e ∈ bx (n+1) ×ˢ univ, β*coupling e.2*(s e*bd e S)).exp = (∏ e ∈ bx (n+1) ×ˢ univ, (β*coupling e.2).cosh) * Zb n (fun e => (β*coupling e.2).tanh*s e) f := by
  rw [Zb, Zs, mul_sum]; congr! 1 with S; rw [Real.exp_sum, mul_left_comm, ← prod_mul_distrib]; congr! 2 with e
  --> S : Finset Site;  a✝¹ : S ∈ (bx n).powerset;  e : Site × Fin 3;  a✝ : e ∈ bx (n + 1) ×ˢ univ
  --> ⊢ Real.exp (β * coupling e.2 * (s e * bd e S)) = Real.cosh (β * coupling e.2) * (1 + Real.tanh (β * coupling e.2) * s e * bd e S)
  rw [exs, mul_assoc]; have := (chb e).2 S; have := h e; /-> this✝ : bd e S * bd e S = 1;  this : s e * s e = 1  ⊢ s e * bd e S * (s e * bd e S) = 1 -/ grobner
lemma mage (β n) : magnetisation β n = Zb n (fun e => (β*coupling e.2).tanh) (sp 0) / Zb n (fun e => (β*coupling e.2).tanh) 1 := by
  have k f := Zexp β n f 1 (by simp)
  --> k : ∀ (f : Ob), ∑ S ∈ (bx n).powerset, f S * Real.exp (∑ e ∈ bx (n + 1) ×ˢ univ, β * coupling e.2 * (1 e * bd e S)) = (∏ e ∈ bx (n + 1) ×ˢ univ, Real.cosh (β * coupling e.2)) * Zb n (fun e => Real.tanh (β * coupling e.2) * 1 e) f
  have := congr($(k (sp 0)) / $(k 1)); rw [mul_div_mul_left _ _ (by positivity)] at this
  --> this : (∑ S ∈ (bx n).powerset, sp 0 S * Real.exp (∑ e ∈ bx (n + 1) ×ˢ univ, β * coupling e.2 * (1 e * bd e S))) / ∑ S ∈ (bx n).powerset, 1 S * Real.exp (∑ e ∈ bx (n + 1) ×ˢ univ, β * coupling e.2 * (1 e * bd e S)) = Zb n (fun e => Real.tanh (β * coupling e.2) * 1 e) (sp 0) / Zb n (fun e => Real.tanh (β * coupling e.2) * 1 e) 1
  simpa [magnetisation, weight, sum_product, mul_sum, bd, sp, mul_assoc] using this
lemma mbox {n x} : x ∈ bx n ↔ ∀ i, -(n:ℤ) ≤ x i ∧ x i ≤ n := by simp [Problem.box]
lemma cpos (i) : 0 < coupling i := by fin_cases i <;> simp [coupling]
lemma tpos {x : ℝ} (h : 0 ≤ x) : 0 ≤ x.tanh := by rw [Real.tanh_eq_sinh_div_cosh]; positivity
lemma tmon {x y : ℝ} (h : x ≤ y) : x.tanh ≤ y.tanh := by
  simp only [Real.tanh_eq_sinh_div_cosh]; field_simp; /-> ⊢ Real.sinh x * Real.cosh y ≤ Real.cosh x * Real.sinh y -/ linarith [Real.sinh_sub y x, Real.sinh_nonneg_iff.2 (sub_nonneg.2 h)]

end
end

section -- L.Main


noncomputable section
open Finset Problem symmDiff Classical Numerics
def pt (c : ℕ) : Site := fun i => co c i - 12
lemma pti {a b} : pt a = pt b ↔ a = b := by simp [funext_iff, Fin.forall_fin_succ, pt, co]; /-> ⊢ ↑a % 24 = ↑b % 24 ∧ ↑a / 24 % 24 = ↑b / 24 % 24 ∧ ↑a / 576 = ↑b / 576 ↔ a = b -/ omega
def tt (i : ℕ) : ℝ := tn i / 16777216
lemma tt0 (i) : 0 ≤ tt i := by unfold tt; /-> ⊢ 0 ≤ ↑(tn i) / 16777216 -/ positivity
structure Fr where
  (n : ℕ) (v e : Site) (h : ∀ i, (e i = 1 ∨ e i = -1) ∧ |v i| + 30 ≤ n)
def zz (g : Fr) (R : Set Site) := Zb g.n fun e => if g.e*(2*e.1+ee e.2-2*g.v) ∈ R then 0 else tt e.2
def gs (g : Fr) (x) := sp (g.v+g.e*x)
def mm (g R) := zz g R (sp g.v) / zz g R 1
lemma fresh (g R) (x : Site) (f : Ob) (hx : ∀ i, |x i| < 13) (h : ∀ i, 2*x+ee i ∈ R ∧ 2*x-ee i ∈ R) (hf : Ch f) (k : f {g.v+g.e*x} = -1) : zz g R f = 0 := by
  apply self_eq_neg.1; refine (shf (T:={g.v+g.e*x}) ?_ _).symm.trans ?_
  --> ⊢ {g.v + g.e * x} ∈ (bx g.n).powerset
  · simp [mbox]; intro i; /-> i : Fin 3  ⊢ -↑g.n ≤ g.v i + g.e i * x i ∧ g.v i + g.e i * x i ≤ ↑g.n -/ grind [g.h i, hx i]
  --> ⊢ ∑ S ∈ (bx g.n).powerset, f (S ∆ {g.v + g.e * x}) * ∏ e ∈ bx (g.n + 1) ×ˢ univ, (1 + (fun e => if g.e * (2 * e.1 + ee e.2 - 2 * g.v) ∈ R then 0 else tt ↑e.2) e * bd e (S ∆ {g.v + g.e * x})) = -zz g R f
  rw [zz, Zb, Zs, ← sum_neg_distrib]; congr! 1 with S; rw [hf.1, k, mul_neg_one, neg_mul]; congr! 4 with e
  --> S : Finset Site;  a✝¹ : S ∈ (bx g.n).powerset;  e : Site × Fin 3;  a✝ : e ∈ bx (g.n + 1) ×ˢ univ
  --> ⊢ … = (if g.e * (2 * e.1 + ee e.2 - 2 * g.v) ∈ R then 0 else tt ↑e.2) * bd e S
  dsimp only; split_ifs with a; /-> a : g.e * (2 * e.1 + ee e.2 - 2 * g.v) ∈ R  ⊢ 0 * bd e (S ∆ {g.v + g.e * x}) = 0 * bd e S -/ simp
  --> a : g.e * (2 * e.1 + ee e.2 - 2 * g.v) ∉ R  ⊢ tt ↑e.2 * bd e (S ∆ {g.v + g.e * x}) = tt ↑e.2 * bd e S
  have p : e.1 ≠ g.v+g.e*x ∧ e.1+ee e.2 ≠ g.v+g.e*x := by
    have u := Function.ne_iff.1 (ne_of_mem_of_not_mem (h e.2).1 a); have w := Function.ne_iff.1 (ne_of_mem_of_not_mem (h e.2).2 a)
    --> u : ∃ a, (2 * x + ee e.2) a ≠ (g.e * (2 * e.1 + ee e.2 - 2 * g.v)) a
    --> w : ∃ a, (2 * x - ee e.2) a ≠ (g.e * (2 * e.1 + ee e.2 - 2 * g.v)) a
    obtain ⟨⟨i, u⟩, j, w⟩ := And.intro u w
    --> i : Fin 3;  u : (2 * x + ee e.2) i ≠ (g.e * (2 * e.1 + ee e.2 - 2 * g.v)) i;  j : Fin 3
    --> w : (2 * x - ee e.2) j ≠ (g.e * (2 * e.1 + ee e.2 - 2 * g.v)) j
    constructor <;> intro q <;> have := congrFun q i <;> have := congrFun q j <;> simp [Pi.single_apply] at * <;> rcases (g.h i).1 with _|_ <;> rcases (g.h j).1 with _|_ <;> grind
  simp [bd, sp, spin, mem_symmDiff, p]
def RR (i j : ℕ) : Set Site := pt '' {c | c < M ∧ (hs i c ≠ 0 ∨ ∃ l < j, c = ed l)}
def RL (R : Set Site) (k : ℕ) := R ∪ {p | ∀ l < k, pt (ec l) ≠ p}
def mo (g) (u : ℕ → ℕ) := ∏ a ∈ range NS, gs g (pt (sc a)) ^ u a
lemma sp2 (x n) : sp x ^ n = sp x ^ (n%2) := pow_eq_pow_mod _ (by ext; /-> x✝ : Finset Site  ⊢ (sp x ^ 2) x✝ = 1 x✝ -/ simp [sq, (chs x).2])
def TT (t : ℕ → ℕ) : ℕ → ℕ → ℕ
 | 0 => fun c => if c = 0 then 0 else 68719476736
 | k+1 => let T := TT t k; fun c => if c = 0 then 0 else T (ff (oo k) c 0) + t k * T (ff (oo k) c 1) / 16777216
lemma Ts {t T} (k o) (h : T = TT t k) (g : o = oo k) : (fun c => if c = 0 then 0 else T (ff o c 0) + t k * T (ff o c 1) / 16777216) = TT t (k+1) := by rw [h, g, TT]
lemma Z0e (i j) : Z0 i j = TT (tk i j) K 1 := by
  unfold Z0; extract_lets -merge t T0 T1 T2 T3 T4 T5 T6 T7 T8 T9 T10 T11 T12 T13 T14 T15 T16 T17 T18 T19 T20 T21 T22 T23 T24 T25 T26 T27 T28 T29 T30 T31 T32 T33 T34 T35 T36 T37 T38 T39 T40 T41 T42 T43 T44 T45 T46 T47 T48 T49 T50 T51 T52 T53 T54 T55 T56 T57 T58 T59 T60 T61 T62 T63 T64 T65 T66 T67 T68 T69 T70 T71 T72 T73 T74 T75 T76 T77 T78 T79 T80 T81 T82 T83 T84 T85 T86 T87 T88 T89 T90 T91 T92 T93 T94 T95 T96 T97 T98 T99 T100 T101 T102 T103 T104 T105 T106 T107 T108 T109 T110 T111 T112 T113 T114; have h : T0 = TT t 0 := rfl; have h : T1 = TT t 1 := Ts 0 2 h rfl; have h : T2 = TT t 2 := Ts 1 5 h … (5015 more characters)
--GEN
variable (F : Facts)
include F
lemma tt1 (i : Fin 3) : tt i < 1 := (div_lt_one (by simp)).2 (mod_cast (F.2.2.2.2.2.1 i i.2).1)
lemma zp (g R) : 0 < zz g R 1 := Zpos _ _ chb fun e => by grind [tt0 e.2, tt1 F e.2]
lemma zm (g) {R Q f} (hf : Ch f) (h : R ⊆ Q) : zz g Q f / zz g Q 1 ≤ zz g R f / zz g R 1 := gin _ _ chb hf fun e => by have := tt1 F e.2; clear F; /-> this : tt ↑e.2 < 1  ⊢ (|if g.e * (2 * e.1 + ee e.2 - 2 * g.v) ∈ Q then 0 else tt ↑e.2| ≤ if g.e * (2 * e.1 + ee e.2 - 2 * g.v) ∈ R then 0 else tt ↑e.2) ∧ (if g.e * (2 * e.1 + ee e.2 - 2 * g.v) ∈ R then 0 else tt ↑e.2) < 1 -/ grind [tt0 e.2]
lemma dir {l} (h : l < 6) (i) : pt (ed l) i = if i = od l/2 then if od l%2 = 0 then 1 else -1 else 0 := by
  rw [pt, (F.1 l h).2.2.2.2 i i.2]; /-> ⊢ ↑(if ↑i = od l / 2 then 13 - od l % 2 * 2 else 12) - 12 = … -/ split_ifs <;> omega
lemma edge (g R f) {x y l} (hl : l < 6) (hy : y = x+pt (ed l)) (hx : ∀ i, |x i| < 13) (h : x+y ∉ R) : zz g R f = zz g (insert (x+y) R) f + tt (od l/2) * zz g (insert (x+y) R) (f*gs g x*gs g y) := by
  have d := dir F hl; have := (F.1 l hl).1; clear F
  --> d : ∀ (i : Fin 3), pt (ed l) i = if ↑i = od l / 2 then if od l % 2 = 0 then 1 else -1 else 0
  --> this : od l < 6
  obtain ⟨a, ha⟩ : ∃ a : Fin 3, od l/2 = a := ⟨⟨od l/2, by omega⟩, rfl⟩
  simp only [ha, Fin.val_inj] at d ⊢
  --> d : ∀ (i : Fin 3), pt (ed l) i = if i = a then if od l % 2 = 0 then 1 else -1 else 0
  --> ⊢ zz g R f = zz g (insert (x + y) R) f + tt ↑a * zz g (insert (x + y) R) (f * gs g x * gs g y)
  obtain ⟨u, hu, k⟩ : ∃ u, bd (u,a) = gs g x*gs g y ∧ ∀ i, 2*u i+ee a i = 2*g.v i+g.e i*(x i+y i) := by
    have : g.e*pt (ed l) = ee a ∨ -g.e*pt (ed l) = ee a := by
      by_cases od l%2 = 0 ↔ g.e a = 1 <;> [left; right] <;> ext i <;> simp [d] <;> grind [g.h a]
    rcases this with q|q <;> [use g.v+g.e*x; use g.v+g.e*y] <;> simp only [bd, gs, ← q, hy] <;> exact ⟨by ring_nf, fun i => by simp; ring⟩
  have m : (u,a) ∈ bx (g.n+1) ×ˢ univ := by
    simp [mbox]; intro i; have := k i; /-> i : Fin 3;  this : 2 * u i + ee a i = 2 * g.v i + g.e i * (x i + y i)  ⊢ -1 ≤ u i + ↑g.n ∧ u i ≤ ↑g.n + 1 -/ rcases g.h i with ⟨q|q, _⟩ <;> simp [hy, d, q] at this <;> grind [hx i]
  have q (e : Site × Fin 3) : g.e*(2*e.1+ee e.2-2*g.v) = x+y ↔ e = (u,a) := by
    trans ∀ i, 2*e.1 i+ee e.2 i = 2*u i+ee a i
    --> ⊢ g.e * (2 * e.1 + ee e.2 - 2 * g.v) = x + y ↔ ∀ (i : Fin 3), 2 * e.1 i + ee e.2 i = 2 * u i + ee a i
    · rw [funext_iff]; refine forall_congr' fun i => ?_; /-> i : Fin 3  ⊢ (g.e * (2 * e.1 + ee e.2 - 2 * g.v)) i = (x + y) i ↔ 2 * e.1 i + ee e.2 i = 2 * u i + ee a i -/ rcases (g.h i).1 with q|q <;> simp [k, q] <;> omega
    --> ⊢ (∀ (i : Fin 3), 2 * e.1 i + ee e.2 i = 2 * u i + ee a i) ↔ e = (u, a)
    refine ⟨fun h => ?_, by rintro rfl; simp⟩; clear * - h
    --> h : ∀ (i : Fin 3), 2 * e.1 i + ee e.2 i = 2 * u i + ee a i  ⊢ e = (u, a)
    have : e.2 = a := by grind [h a]
    ext i <;> simp_all
  simp only [zz, Zb, Zs, mul_sum, ← sum_add_distrib, ← mul_prod_erase _ _ m, Set.mem_insert_iff, q]; congr! 1 with S
  --> S : Finset Site;  a✝ : S ∈ (bx g.n).powerset  ⊢ (long)
  simp only [← mul_assoc]; rw [(q (u,a)).2 rfl]; simp +contextual [ne_of_mem_erase (s:=bx (g.n+1) ×ˢ univ), -mem_erase, h, hu]; ring
lemma sb {a} (h : a < NS) (i) : |pt (sc a) i| < 13 := by have := (F.2.1 a h).1; clear F; /-> this : sc a < 13824 -/ grind [pt, co]
lemma mR {i j c} (h : c < M) : pt c ∈ RR i j ↔ hs i c + ∑ l ∈ range j, (if c = ed l then 1 else 0) ≠ 0 := by simp [RR, pti, h]; /-> ⊢ (¬hs i c = 0 ∨ ∃ l < j, c = ed l) ↔ hs i c = 0 → ∃ l < j, c = ed l -/ tauto
lemma circ (g i j k) (hk : k ≤ K) : ∀ c < wd k, let z := if c = 0 then 0 else zz g (RL (RR i j) k) (mo g (lab k c)); z*(2^36/2^#(bx g.n)) - TT (tk i j) k c ∈ Set.Icc (0:ℝ) (er k c) := by
  induction' k with k I <;> intro c hc <;> by_cases c0 : c = 0 <;> try simp [c0, TT]; done
  --> hk : 0 ≤ K;  c : ℕ;  hc : c < wd 0;  c0 : ¬c = 0
  --> ⊢ let z := if c = 0 then 0 else zz g (RL (RR i j) 0) (mo g (lab 0 c)); z * (2 ^ 36 / 2 ^ #(bx g.n)) - ↑(TT (tk i j) 0 c) ∈ Set.Icc 0 ↑(er 0 c)
  · obtain ⟨w, -, h, -⟩ := F.2.2.2.2.1; obtain rfl : c = 1 := by omega
    --> w : wd 0 = 2;  h : ∀ a < NS, lab 0 1 a = 0 ∧ lab K 1 a = 0
    --> ⊢ let z := if 1 = 0 then 0 else zz g (RL (RR i j) 0) (mo g (lab 0 1)); z * (2 ^ 36 / 2 ^ #(bx g.n)) - ↑(TT (tk i j) 0 1) ∈ Set.Icc 0 ↑(er 0 1)
    rw [mo, prod_eq_one (by simp +contextual [h])]; simp [ RL, zz, Zb, Zs, TT]; field_simp; /-> ⊢ 68719476736 ≤ 2 ^ 36 ∧ 2 ^ 36 ≤ ↑(er 0 1) + 68719476736 -/ norm_num
  --> I : k ≤ K → ∀ c < wd k, let z := if c = 0 then 0 else zz g (RL (RR i j) k) (mo g (lab k c)); z * (2 ^ 36 / 2 ^ #(bx g.n)) - ↑(TT (tk i j) k c) ∈ Set.Icc 0 ↑(er k c)
  --> hk : k + 1 ≤ K;  c : ℕ;  hc : c < wd (k + 1);  c0 : ¬c = 0
  --> ⊢ let z := if c = 0 then 0 else zz g (RL (RR i j) (k + 1)) (mo g (lab (k + 1) c)); z * (2 ^ 36 / 2 ^ #(bx g.n)) - ↑(TT (tk i j) (k + 1) c) ∈ Set.Icc 0 ↑(er (k + 1) c)
  obtain ⟨o, e6, eM, ei, ea, ep⟩ := F.2.2.1 k hk
  --> o : oo k = of (k + 1);  e6 : ek k < 6;  eM : ec k < M;  ei : ∀ l < k, ec l ≠ ec k
  --> ea : ∀ b < 2, en k b < NS ∧ fs (en k b) ≤ k
  --> ep : ∀ i < 3, co (sc (en k 1)) i + 12 = co (sc (en k 0)) i + co (ed (ek k)) i ∧ co (ec k) i + 12 = co (sc (en k 0)) i + co (sc (en k 1)) i
  have P {l} (h : l < K) : pt (sc (en l 1)) = pt (sc (en l 0))+pt (ed (ek l)) ∧ pt (sc (en l 0))+pt (sc (en l 1)) = pt (ec l) := by
    constructor <;> ext i <;> have := (F.2.2.1 l h).2.2.2.2.2 i i.2 <;> simp [pt] <;> omega
  have A (b) (hb : b < 2) : zz g (RL (RR i j) k) (mo g (nl k c b))*(2^36/2^#(bx g.n)) - TT (tk i j) k (ff (oo k) c b) ∈ Set.Icc (0:ℝ) (er k (ff (oo k) c b)) := by
    have h := (F.2.2.2.1 k hk c hc b hb).resolve_left c0; rw [← o] at h; split_ifs at h with q
    --> q : ff (oo k) c b = 0;  h : (∑ a ∈ range NS, if fs a = k then nl k c b a % 2 else 0) ≠ 0
    · obtain ⟨a, ha, h⟩ := exists_ne_zero_of_sum_ne_zero h; simp at ha h
      --> a : ℕ;  ha : a < NS;  h : fs a = k ∧ nl k c b a % 2 = 1
      rw [q, fresh g _ _ _ (sb F ha)]; /-> ⊢ 0 * (2 ^ 36 / 2 ^ #(bx g.n)) - ↑(TT (tk i j) k 0) ∈ Set.Icc 0 ↑(er k 0) -/ cases k <;> simp [TT]
      --> ⊢ ∀ (i_1 : Fin 3), 2 * pt (sc a) + ee i_1 ∈ RL (RR i j) k ∧ 2 * pt (sc a) - ee i_1 ∈ RL (RR i j) k
      · intro d; constructor <;> refine .inr fun l hl e => ?_
        --> d : Fin 3;  l : ℕ;  hl : l < k;  e : pt (ec l) = 2 * pt (sc a) + ee d  ⊢ False
        all_goals
          have lK : l < K := by omega
          obtain ⟨-, l6, -, -, u, -⟩ := F.2.2.1 l lK
          have w (b) (hb : b < 2) : pt (sc a) ≠ pt (sc (en l b)) := by
            have := u b hb; rw [Ne, pti]; rcases (F.2.1 a ha).2 _ this.1 with h|rfl <;> omega
          obtain ⟨x, hx⟩ := Function.ne_iff.1 (w 0 (by simp)); obtain ⟨y, hy⟩ := Function.ne_iff.1 (w 1 (by simp))
          simp [← (P lK).2, (P lK).1, funext_iff, dir F l6, Pi.single_apply] at e hy; have := And.intro (e x) (e y); split_ifs at this hy <;> omega
      --> ⊢ Ch (mo g (nl k c b))
      · refine prod_induction _ Ch (fun _ _ => Ch.mul) ch1 fun a _ => ?_
        --> ha : a✝ < NS;  h : fs a✝ = k ∧ nl k c b a✝ % 2 = 1;  x✝ : a ∈ range NS
        --> ⊢ Ch (gs g (pt (sc a)) ^ nl k c b a)
        induction' nl k c b a with n I; /-> ⊢ Ch (gs g (pt (sc a)) ^ 0) -/ exacts [ch1, I.mul (chs _)]
      --> ⊢ mo g (nl k c b) {g.v + g.e * pt (sc a)} = -1
      rw [mo, Finset.prod_apply, prod_eq_single_of_mem a (by simpa)]; rw [gs, sp2, h.2]; /-> ⊢ (sp (g.v + g.e * pt (sc a)) ^ 1) {g.v + g.e * pt (sc a)} = -1 -/ simp [sp, spin]
      --> ⊢ ∀ b_1 ∈ range NS, b_1 ≠ a → (gs g (pt (sc b_1)) ^ nl k c b b_1) {g.v + g.e * pt (sc a)} = 1
      intro x hx n; rw [Pi.pow_apply, gs, sp, spin, if_neg, one_pow]; simp; intro e
      --> x : ℕ;  hx : x ∈ range NS;  n : x ≠ a;  e : g.e * pt (sc x) = g.e * pt (sc a)  ⊢ False
      refine ((F.2.1 x (mem_range.1 hx)).2 a ha).resolve_right n (pti.1 (funext fun i => mul_left_cancel₀ ?_ (congrFun e i))); have := g.h i; /-> I : k ≤ K → ∀ c < wd k, let z := if c = 0 then 0 else zz g (RL (RR i✝ j) k) (mo g (lab k c)); z * (2 ^ 36 / 2 ^ #(bx g.n)) - ↑(TT (tk i✝ j) k c) ∈ Set.Icc 0 ↑(er k c);  i : Fin 3;  this : (g.e i = 1 ∨ g.e i = -1) ∧ |g.v i| + 30 ≤ ↑g.n  ⊢ g.e i ≠ 0 -/ omega
    --> q : ¬ff (oo k) c b = 0
    --> h : ff (oo k) c b < wd k ∧ ∀ a < NS, nl k c b a % 2 = lab k (ff (oo k) c b) a % 2
    have := I (by omega) _ h.1; simp only [if_neg q] at this; convert this using 4
    --> this : zz g (RL (RR i j) k) (mo g (lab k (ff (oo k) c b))) * (2 ^ 36 / 2 ^ #(bx g.n)) - ↑(TT (tk i j) k (ff (oo k) c b)) ∈ Set.Icc 0 ↑(er k (ff (oo k) c b))
    --> ⊢ mo g (nl k c b) = mo g (lab k (ff (oo k) c b))
    exact prod_congr rfl fun a ha => by rw [gs, sp2, h.2 a (mem_range.1 ha), ← sp2]
  have B (b) : mo g (nl k c b) = mo g (lab (k+1) c)*gs g (pt (sc (en k 0)))^b*gs g (pt (sc (en k 1)))^b := by simp only [mo, nl, pow_add, prod_mul_distrib]; /-> ⊢ (((∏ x ∈ range NS, gs g (pt (sc x)) ^ lab (k + 1) c x) * ∏ x ∈ range NS, gs g (pt (sc x)) ^ if x = en k 0 then b else 0) * ∏ x ∈ range NS, gs g (pt (sc x)) ^ if x = en k 1 then b else 0) = (∏ a ∈ range NS, gs g (pt (sc a)) ^ lab (k + 1) c a) * gs g (pt (sc (en k 0))) ^ b * gs g (pt (sc (en k 1))) ^ b -/ simp [ea]
  have a := A 0 (by simp); have b := A 1 (by simp); rw [er]; simp [B, c0, hc.not_ge, TT, ← o, Nat.mul_comm] at a b ⊢
  --> a : ↑(TT (tk i j) k (ff (oo k) c 0)) ≤ zz g (RL (RR i j) k) (mo g (lab (k + 1) c)) * (2 ^ 36 / 2 ^ #(bx g.n)) ∧ zz g (RL (RR i j) k) (mo g (lab (k + 1) c)) * (2 ^ 36 / 2 ^ #(bx g.n)) ≤ ↑(er k (ff (oo k) c 0)) + ↑(TT (tk i j) k (ff (oo k) c 0))
  --> b : ↑(TT (tk i j) k (ff (oo k) c 1)) ≤ zz g (RL (RR i j) k) (mo g (lab (k + 1) c) * gs g (pt (sc (en k 0))) * gs g (pt (sc (en k 1)))) * (2 ^ 36 / 2 ^ #(bx g.n)) ∧ zz g (RL (RR i j) k) (mo g (lab (k + 1) c) * gs g (pt (sc (en k 0))) * gs g (pt (sc (en k 1)))) * (2 ^ 36 / 2 ^ #(bx g.n)) ≤ ↑(er k (ff (oo k) c 1)) + ↑(TT (tk i j) k (ff (oo k) c 1))
  --> ⊢ ↑(TT (tk i j) k (ff (oo k) c 0)) + ↑(tk i j k * TT (tk i j) k (ff (oo k) c 1) / 16777216) ≤ … * (2 ^ 36 / 2 ^ #(bx g.n)) ∧ zz g (RL (RR i j) (k + 1)) (mo g (lab (k + 1) c)) * (2 ^ 36 / 2 ^ #(bx g.n)) ≤ ↑(er k (ff (oo k) c 0)) + ↑(er k (ff (oo k) c 1) * tn (od (ek k) / 2) / 16777216) + 2 + (↑(TT (tk i j) k (ff (oo k) c 0)) + ↑(tk i j k * TT (tk i j) k (ff (oo k) c 1) / 16777216))
  have E (f) : zz g (RL (RR i j) (k+1)) f = zz g (RL (RR i j) k) f + tk i j k/16777216 * zz g (RL (RR i j) k) (f*gs g (pt (sc (en k 0)))*gs g (pt (sc (en k 1)))) := by
    simp only [tk, ← (mR F eM).not_left, ite_not]; split_ifs with h
    --> h : pt (ec k) ∈ RR i j  ⊢ zz g (RL (RR i j) (k + 1)) f = zz g (RL (RR i j) k) f + ↑0 / 16777216 * …
    · simp; congr 1; clear * - h; ext; simp [RL]; /-> x✝ : Site  ⊢ (x✝ ∈ RR i j ∨ ∀ l ≤ k, ¬pt (ec l) = x✝) ↔ x✝ ∈ RR i j ∨ ∀ l < k, ¬pt (ec l) = x✝ -/ grind
    --> h : pt (ec k) ∉ RR i j
    --> ⊢ zz g (RL (RR i j) (k + 1)) f = zz g (RL (RR i j) k) f + ↑(tn (od (ek k) / 2)) / 16777216 * …
    rw [edge F g _ f e6 (P hk).1 (sb F (ea 0 (by simp)).1)] <;> rw [(P hk).2]; swap; simp [RL, h]; /-> ⊢ ∃ x ≤ k, pt (ec x) = pt (ec k) -/ use k
    --> ⊢ zz g (insert (pt (ec k)) (RL (RR i j) (k + 1))) f + tt (od (ek k) / 2) * zz g (insert (pt (ec k)) (RL (RR i j) (k + 1))) … = zz g (RL (RR i j) k) f + ↑(tn (od (ek k) / 2)) / 16777216 * zz g (RL (RR i j) k) (f * gs g (pt (sc (en k 0))) * gs g (pt (sc (en k 1))))
    simp only [← pti.ne] at ei; rw [show insert _ _ = RL (RR i j) k by clear * - ei; ext; simp [RL]; grind]; /-> ei : ∀ l < k, pt (ec l) ≠ pt (ec k)  ⊢ zz g (RL (RR i j) k) f + tt (od (ek k) / 2) * … = zz g (RL (RR i j) k) f + ↑(tn (od (ek k) / 2)) / 16777216 * zz g (RL (RR i j) k) (f * gs g (pt (sc (en k 0))) * gs g (pt (sc (en k 1)))) -/ rfl
  have d (n : ℕ) := And.intro (Nat.cast_div_le (α:=ℝ) (m:=n) (n:=16777216)) (Nat.floor_div_eq_div (K:=ℝ) n 16777216 ▸ Nat.lt_floor_add_one _)
  --> d : ∀ (n : ℕ), ↑(n / 16777216) ≤ ↑n / ↑16777216 ∧ ↑n / ↑16777216 < ↑(n / 16777216) + 1
  have t : (tk i j k:ℝ) ≤ tn (od (ek k)/2) := by rw [tk]; /-> ⊢ ↑(if (hs i (ec k) + ∑ l ∈ range j, if ec k = ed l then 1 else 0) = 0 then tn (od (ek k) / 2) else 0) ≤ ↑(tn (od (ek k) / 2)) -/ split <;> simp
  have u := d (tk i j k*TT (tk i j) k (ff (oo k) c 1)); have v := d (tn (od (ek k)/2)*er k (ff (oo k) c 1)); simp [Nat.mul_comm] at u v
  --> u : ↑(tk i j k * TT (tk i j) k (ff (oo k) c 1) / 16777216) ≤ ↑(tk i j k) * ↑(TT (tk i j) k (ff (oo k) c 1)) / 16777216 ∧ ↑(tk i j k) * ↑(TT (tk i j) k (ff (oo k) c 1)) / 16777216 < ↑(tk i j k * TT (tk i j) k (ff (oo k) c 1) / 16777216) + 1
  --> v : ↑(er k (ff (oo k) c 1) * tn (od (ek k) / 2) / 16777216) ≤ ↑(er k (ff (oo k) c 1)) * ↑(tn (od (ek k) / 2)) / 16777216 ∧ ↑(er k (ff (oo k) c 1)) * ↑(tn (od (ek k) / 2)) / 16777216 < ↑(er k (ff (oo k) c 1) * tn (od (ek k) / 2) / 16777216) + 1
  rw [E]; /-> ⊢ … ≤ (zz g (RL (RR i j) k) (mo g (lab (k + 1) c)) + ↑(tk i j k) / 16777216 * zz g (RL (RR i j) k) (mo g (lab (k + 1) c) * gs g (pt (sc (en k 0))) * gs g (pt (sc (en k 1))))) * (2 ^ 36 / 2 ^ #(bx g.n)) ∧ (zz g (RL (RR i j) k) (mo g (lab (k + 1) c)) + ↑(tk i j k) / 16777216 * zz g (RL (RR i j) k) (mo g (lab (k + 1) c) * gs g (pt (sc (en k 0))) * gs g (pt (sc (en k 1))))) * (2 ^ 36 / 2 ^ #(bx g.n)) ≤ … -/ constructor <;> linarith [mul_le_mul_of_nonneg_left b.1 (tk i j k).cast_nonneg, mul_le_mul t (sub_le_iff_le_add.2 b.2) (by linarith) (by simp)]
lemma Rs (i) {j} (h : j < 6) : RR i (j+1) = insert (pt (ed j)) (RR i j) := by
  have := (F.1 j h).2.2.2.1; clear F; rw [RR, RR, ← Set.image_insert_eq]; congr 1; ext; simp [-Order.lt_add_one_iff, Nat.exists_lt_succ_right]; /-> this : ed j < M  ⊢ x✝ < M ∧ (¬hs i x✝ = 0 ∨ (∃ m < j, x✝ = ed m) ∨ x✝ = ed j) ↔ x✝ = ed j ∨ x✝ < M ∧ (¬hs i x✝ = 0 ∨ ∃ m < j, x✝ = ed m) -/ aesop
lemma Rt {i j} (h : j < 6) (k : hs i (ed j) ≠ 0) : pt (ed j) ∈ RR i j := ⟨_, ⟨(F.1 j h).2.2.2.1, .inl k⟩, rfl⟩
lemma Zok (g i j) (h : j < 7) : zz g (RL (RR i j) K) 1*(2^36/2^#(bx g.n)) - Z i j ∈ Set.Icc (0:ℝ) (er K 1) := by
  obtain ⟨-, w, l, -⟩ := F.2.2.2.2.1
  --> w : wd K = 2;  l : ∀ a < NS, lab 0 1 a = 0 ∧ lab K 1 a = 0
  have k (j) := circ F g i j K le_rfl 1 (by omega); rw [mo, prod_eq_one (by simp +contextual [l])] at k; simp [ ← Z0e] at k
  --> k : ∀ (j : ℕ), ↑(Z0 i j) ≤ zz g (RL (RR i j) K) 1 * (2 ^ 36 / 2 ^ #(bx g.n)) ∧ zz g (RL (RR i j) K) 1 * (2 ^ 36 / 2 ^ #(bx g.n)) ≤ ↑(er K 1) + ↑(Z0 i j)
  induction' j with j I <;> unfold Z; /-> h : 0 < 7  ⊢ zz g (RL (RR i 0) K) 1 * (2 ^ 36 / 2 ^ #(bx g.n)) - ↑(if 0 = 0 then Z1 i 0 else if hs i (ed (0 - 1)) = 0 then Z1 i 0 else Z i (0 - 1)) ∈ Set.Icc 0 ↑(er K 1) -/ simpa [Z1] using k 0
  --> I : j < 7 → zz g (RL (RR i j) K) 1 * (2 ^ 36 / 2 ^ #(bx g.n)) - ↑(Z i j) ∈ Set.Icc 0 ↑(er K 1)
  --> h : j + 1 < 7
  --> ⊢ zz g (RL (RR i (j + 1)) K) 1 * (2 ^ 36 / 2 ^ #(bx g.n)) - ↑(if j + 1 = 0 then Z1 i 0 else if hs i (ed (j + 1 - 1)) = 0 then Z1 i (j + 1) else Z i (j + 1 - 1)) ∈ Set.Icc 0 ↑(er K 1)
  by_cases q : hs i (ed j) = 0; /-> q : hs i (ed j) = 0 -/ simpa [Z1, q] using k (j+1)
  --> q : ¬hs i (ed j) = 0
  simpa [q, Rs F i (j:=j) (by omega), Rt F (by omega) q] using I (by omega)
lemma dec (k : ℕ) : ∀ g : Fr, (∀ a, |g.v a|+k+30 ≤ g.n) → ∀ i < N, mm g (RR i 0) ≤ 0.9999999^k * (∑ i ∈ range N, |1/V i|) * V i := by
  obtain ⟨S, W, -⟩ := F.2.2.2.2.2.2
  --> S : ∀ i < N, ∀ j < 6, nx i j / 8 < N ∧ ∀ c < M, hs (nx i j / 8) c = 0 ∨ mp j (nx i j) c < M ∧ (hs i (mp j (nx i j) c) + ∑ l ∈ range (j + 1), if mp j (nx i j) c = ed l then 1 else 0) ≠ 0 ∧ ∀ a < 3, if nx i j / 2 ^ a % 2 = 0 then co (mp j (nx i j) c) a + 24 = co c a + 2 * co (ed j) a else co (mp j (nx i j) c) a + co c a = 2 * co (ed j) a
  --> W : ∀ i < N, 0 < V i ∧ (∑ j ∈ range 6, if hs i (ed j) = 0 then ↑(tn (od j / 2)) / 16777216 * ↑(Z i (j + 1) + er K 1) * V (nx i j / 8) else 0) ≤ 0.9999999 * V i * ↑(Z i 0)
  have m0 (g R f) (h : Ch f) : 0 ≤ zz g R f := gks _ _ chb h fun e => by split <;> simp [tt0]
  induction' k with k I <;> intro g hg i hi <;> obtain ⟨V0, W⟩ := W i hi <;> have p := zp F g
  --> g : Fr;  hg : ∀ (a : Fin 3), |g.v a| + ↑0 + 30 ≤ ↑g.n;  i : ℕ;  hi : i < N;  V0 : 0 < V i
  --> W : (∑ j ∈ range 6, if hs i (ed j) = 0 then ↑(tn (od j / 2)) / 16777216 * ↑(Z i (j + 1) + er K 1) * V (nx i j / 8) else 0) ≤ 0.9999999 * V i * ↑(Z i 0)
  --> p : ∀ (R : Set Site), 0 < zz g R 1
  --> ⊢ mm g (RR i 0) ≤ (0.9999999 ^ 0 * ∑ i ∈ range N, |1 / V i|) * V i
  · trans 1
    --> ⊢ mm g (RR i 0) ≤ 1
    · refine (div_le_one (p _)).2 (sum_le_sum fun S _ => mul_le_mul_of_nonneg_right (by dsimp; nlinarith [(chs g.v).2 S]) (prod_nonneg fun e _ => ?_))
      --> S : Finset Site;  x✝¹ : S ∈ (bx g.n).powerset;  e : Site × Fin 3;  x✝ : e ∈ bx (g.n + 1) ×ˢ univ
      --> ⊢ 0 ≤ 1 + (fun e => if g.e * (2 * e.1 + ee e.2 - 2 * g.v) ∈ RR i 0 then 0 else tt ↑e.2) e * bd e S
      dsimp only; /-> ⊢ 0 ≤ 1 + (if g.e * (2 * e.1 + ee e.2 - 2 * g.v) ∈ RR i 0 then 0 else tt ↑e.2) * bd e S -/ split <;> nlinarith only [(chb e).2 S, tt0 e.2, tt1 F e.2, sq_nonneg (tt e.2+bd e S)]
    --> ⊢ 1 ≤ (0.9999999 ^ 0 * ∑ i ∈ range N, |1 / V i|) * V i
    generalize N = n at hi ⊢; grw [← single_le_sum (f:=(|1/V ·|)) (by simp) (mem_range.2 hi), ← le_abs_self]; /-> n : ℕ;  hi : i < n  ⊢ 1 ≤ 0.9999999 ^ 0 * (1 / V i) * V i -/ simp [V0.ne']
  --> I : ∀ (g : Fr), (∀ (a : Fin 3), |g.v a| + ↑k + 30 ≤ ↑g.n) → ∀ i < N, mm g (RR i 0) ≤ (0.9999999 ^ k * ∑ i ∈ range N, |1 / V i|) * V i
  --> g : Fr;  hg : ∀ (a : Fin 3), |g.v a| + ↑(k + 1) + 30 ≤ ↑g.n;  i : ℕ;  hi : i < N;  V0 : 0 < V i
  --> W : (∑ j ∈ range 6, if hs i (ed j) = 0 then ↑(tn (od j / 2)) / 16777216 * ↑(Z i (j + 1) + er K 1) * V (nx i j / 8) else 0) ≤ 0.9999999 * V i * ↑(Z i 0)
  --> p : ∀ (R : Set Site), 0 < zz g R 1
  --> ⊢ mm g (RR i 0) ≤ (0.9999999 ^ (k + 1) * ∑ i ∈ range N, |1 / V i|) * V i
  rw [pow_succ', mul_assoc _ (_^k)]; set C := 0.9999999^k * ∑ i ∈ range N, |1/V i|
  --> ⊢ mm g (RR i 0) ≤ 0.9999999 * C * V i
  have C0 : 0 ≤ C := mul_nonneg (by positivity) (sum_nonneg fun _ _ => abs_nonneg _)
  have st : ∀ j ∈ range 6, let y j := mm g (RR i j)*zz g (RL (RR i j) K) 1*(2^36/2^#(bx g.n)); y j - y (j+1) ≤ C * if hs i (ed j) = 0 then tt (od j/2)*↑(Z i (j+1)+er K 1)*V (nx i j/8) else 0 := by
    intro j hj; rw [mem_range] at hj; obtain ⟨n, S⟩ := S i hi j hj; have r := Rs F i hj
    --> j : ℕ;  hj : j < 6;  n : nx i j / 8 < N
    --> S : ∀ c < M, hs (nx i j / 8) c = 0 ∨ mp j (nx i j) c < M ∧ (hs i (mp j (nx i j) c) + ∑ l ∈ range (j + 1), if mp j (nx i j) c = ed l then 1 else 0) ≠ 0 ∧ ∀ a < 3, if nx i j / 2 ^ a % 2 = 0 then co (mp j (nx i j) c) a + 24 = co c a + 2 * co (ed j) a else co (mp j (nx i j) c) a + co c a = 2 * co (ed j) a
    --> r : RR i (j + 1) = insert (pt (ed j)) (RR i j)
    have b (a) : |(g.v+g.e*pt (ed j)) a|+k+30 ≤ g.n := by simp [dir F hj]; clear * - hg; /-> ⊢ |g.v a + if ↑a = od j / 2 then if od j % 2 = 0 then g.e a else -g.e a else 0| + ↑k + 30 ≤ ↑g.n -/ grind [g.h a, hg a]
    let G : Fr := ⟨g.n, g.v+g.e*pt (ed j), fun a => if nx i j/2^a.1%2 = 0 then g.e a else -g.e a, fun a => by have := g.h a; have := b a; /-> a : Fin 3;  this✝ : (g.e a = 1 ∨ g.e a = -1) ∧ |g.v a| + 30 ≤ ↑g.n;  this : |(g.v + g.e * pt (ed j)) a| + ↑k + 30 ≤ ↑g.n  ⊢ ((if nx i j / 2 ^ ↑a % 2 = 0 then g.e a else -g.e a) = 1 ∨ (if nx i j / 2 ^ ↑a % 2 = 0 then g.e a else -g.e a) = -1) ∧ |(g.v + g.e * pt (ed j)) a| + 30 ≤ ↑g.n -/ split <;> omega⟩
    have J : zz g (RR i (j+1)) (sp G.v) / zz g (RR i (j+1)) 1 ≤ C*V (nx i j/8) := by
      refine le_trans (gin _ _ chb (chs _) fun e => ?_) (I G b _ n); have := tt1 F e.2; generalize 2*e.1+ee e.2 = x
      --> e : Site × Fin 3;  this : tt ↑e.2 < 1;  x : Site
      --> ⊢ (|if g.e * (x - 2 * g.v) ∈ RR i (j + 1) then 0 else tt ↑e.2| ≤ if G.e * (x - 2 * G.v) ∈ RR (nx i j / 8) 0 then 0 else tt ↑e.2) ∧ (if G.e * (x - 2 * G.v) ∈ RR (nx i j / 8) 0 then 0 else tt ↑e.2) < 1
      suffices h : G.e*(x-2*G.v) ∈ RR (nx i j/8) 0 → g.e*(x-2*g.v) ∈ RR i (j+1) by clear * - h this; clear_value G; /-> h : G.e * (x - 2 * G.v) ∈ RR (nx i j / 8) 0 → g.e * (x - 2 * g.v) ∈ RR i (j + 1) -/ grind [tt0 e.2]
      rintro ⟨c, ⟨cM, h⟩, e⟩; obtain ⟨u, v, w⟩ := (S c cM).resolve_left (by simpa using h)
      --> this : tt ↑e✝.2 < 1;  c : ℕ;  e : pt c = G.e * (x - 2 * G.v);  cM : c < M
      --> h : hs (nx i j / 8) c ≠ 0 ∨ ∃ l < 0, c = ed l;  u : mp j (nx i j) c < M
      --> v : (hs i (mp j (nx i j) c) + ∑ l ∈ range (j + 1), if mp j (nx i j) c = ed l then 1 else 0) ≠ 0
      --> w : ∀ a < 3, if nx i j / 2 ^ a % 2 = 0 then co (mp j (nx i j) c) a + 24 = co c a + 2 * co (ed j) a else co (mp j (nx i j) c) a + co c a = 2 * co (ed j) a
      convert (mR F u).2 v; ext a; have w := w a a.2; have e := congrFun e a
      --> this : tt ↑e✝¹.2 < 1;  a : Fin 3
      --> w : if nx i j / 2 ^ ↑a % 2 = 0 then co (mp j (nx i j) c) ↑a + 24 = co c ↑a + 2 * co (ed j) ↑a else co (mp j (nx i j) c) ↑a + co c ↑a = 2 * co (ed j) ↑a
      --> e : pt c a = (G.e * (x - 2 * G.v)) a  ⊢ (g.e * (x - 2 * g.v)) a = pt (mp j (nx i j) c) a
      split_ifs at w with s <;> rcases (g.h a).1 with q|q <;> simp [G, pt, q, s] at e ⊢ <;> omega
    have v : 0 ≤ C*V (nx i j/8) := (div_nonneg (m0 _ _ _ (chs _)) (p _).le).trans J
    have t := tt0 (od j/2); by_cases q : pt (ed j) ∈ RR i j
    --> t : 0 ≤ tt (od j / 2);  q : pt (ed j) ∈ RR i j
    · simp [r, q]; split <;> [rw [mul_left_comm]; rfl]; /-> h✝ : hs i (ed j) = 0  ⊢ 0 ≤ tt (od j / 2) * (↑(Z i (j + 1)) + ↑(er K 1)) * (C * V (nx i j / 8)) -/ exact mul_nonneg (by positivity) v
    --> t : 0 ≤ tt (od j / 2);  q : pt (ed j) ∉ RR i j
    rw [if_pos (not_imp_comm.1 (Rt F hj) q)]
    --> ⊢ let y := …; y j - y (j + 1) ≤ C * (… * V (nx i j / 8))
    have E (R f) := edge F g R f (x:=0) hj rfl (by simp); have ch : Ch (sp g.v*sp G.v) := (chs _).mul (chs _)
    --> E : ∀ (R : Set Site) (f : Ob), 0 + (0 + pt (ed j)) ∉ R → zz g R f = zz g (insert (0 + (0 + pt (ed j))) R) f + tt (od j / 2) * zz g (insert (0 + (0 + pt (ed j))) R) (f * gs g 0 * gs g (0 + pt (ed j)))
    simp only [zero_add, show gs g (pt (ed j)) = sp G.v from rfl] at E; simp only [gs, mul_zero, add_zero] at E
    --> E : ∀ (R : Set Site) (f : Ob), pt (ed j) ∉ R → zz g R f = zz g (insert (pt (ed j)) R) f + tt (od j / 2) * zz g (insert (pt (ed j)) R) (f * sp g.v * sp G.v)
    set Q := RR i (j+1) with hQ; have := p Q; have := p (RL Q K); have := m0 g Q _ ch
    --> this✝¹ : 0 < zz g Q 1;  this✝ : 0 < zz g (RL Q K) 1;  this : 0 ≤ zz g Q (sp g.v * sp G.v)
    have L : zz g (RL (RR i j) K) 1 / zz g (RL Q K) 1 ≤ zz g (RR i j) 1 / zz g Q 1 := by
      have s : RL Q K = insert (pt (ed j)) (RL (RR i j) K) := by rw [r]; /-> ⊢ RL (insert (pt (ed j)) (RR i j)) K = insert (pt (ed j)) (RL (RR i j) K) -/ exact Set.insert_union
      rw [E _ _ q, ← r, one_mul, same_add_div (p _).ne']; by_cases u : pt (ed j) ∈ RL (RR i j) K
      --> u : pt (ed j) ∈ RL (RR i j) K
      --> ⊢ zz g (RL (RR i j) K) 1 / zz g (RL Q K) 1 ≤ 1 + tt (od j / 2) * zz g Q (sp g.v * sp G.v) / zz g Q 1
      · simp [s, u, (p _).ne']; /-> ⊢ 0 ≤ tt (od j / 2) * zz g Q (sp g.v * sp G.v) / zz g Q 1 -/ positivity
      --> u : pt (ed j) ∉ RL (RR i j) K
      --> ⊢ zz g (RL (RR i j) K) 1 / zz g (RL Q K) 1 ≤ 1 + tt (od j / 2) * zz g Q (sp g.v * sp G.v) / zz g Q 1
      grw [E _ _ u, ← s, one_mul, same_add_div (p _).ne', mul_div_assoc, mul_div_assoc, zm F g ch (show Q ⊆ RL Q K from Set.subset_union_left)]
    have e := E _ (sp g.v) q; rw [← r, show sp g.v*sp g.v = 1 from funext (chs _).2, one_mul] at e
    --> e : zz g (RR i j) (sp g.v) = zz g Q (sp g.v) + tt (od j / 2) * zz g Q (sp G.v)
    have := p (RR i j); have := m0 g (RR i j) _ (chs g.v)
    --> this✝ : 0 < zz g (RR i j) 1;  this : 0 ≤ zz g (RR i j) (sp g.v)
    dsimp only; trans tt (od j/2)*(zz g (RL Q K) 1*(2^36/2^#(bx g.n)))*(C*V (nx i j/8))
    --> ⊢ … - mm g (RR i (j + 1)) * zz g (RL (RR i (j + 1)) K) 1 * (2 ^ 36 / 2 ^ #(bx g.n)) ≤ tt (od j / 2) * (zz g (RL Q K) 1 * (2 ^ 36 / 2 ^ #(bx g.n))) * (C * V (nx i j / 8))
    · simp only [mm, ← hQ]; grw [← J, (div_le_iff₀ (p _)).1 L, e]; apply le_of_eq; field_simp; /-> ⊢ zz g Q (sp g.v) + tt (od j / 2) * zz g Q (sp G.v) - zz g Q (sp g.v) = tt (od j / 2) * zz g Q (sp G.v) -/ ring
    --> ⊢ tt (od j / 2) * (zz g (RL Q K) 1 * (2 ^ 36 / 2 ^ #(bx g.n))) * (C * V (nx i j / 8)) ≤ …
    grw [sub_le_iff_le_add.1 (Zok F g i (j+1) (by omega)).2]; push_cast; /-> ⊢ tt (od j / 2) * (↑(er K 1) + ↑(Z i (j + 1))) * (C * V (nx i j / 8)) ≤ C * (tt (od j / 2) * (↑(Z i (j + 1)) + ↑(er K 1)) * V (nx i j / 8)) -/ linarith
  have s := sum_le_sum st; rw [sum_range_sub', ← mul_sum] at s; unfold tt at s; grw [W] at s
  --> s : mm g (RR i 0) * zz g (RL (RR i 0) K) 1 * (2 ^ 36 / 2 ^ #(bx g.n)) - mm g (RR i 6) * zz g (RL (RR i 6) K) 1 * (2 ^ 36 / 2 ^ #(bx g.n)) ≤ C * (0.9999999 * V i * ↑(Z i 0))
  have z : zz g (RR i 6) (sp g.v) = 0 := by
    refine fresh g _ 0 _ (by simp) (fun a => ?_) (chs _) (by simp [sp, spin])
    --> a : Fin 3  ⊢ 2 * 0 + ee a ∈ RR i 6 ∧ 2 * 0 - ee a ∈ RR i 6
    constructor <;> [have := F.1 (2*a) (by omega); have := F.1 (2*a+1) (by omega)] <;> obtain ⟨-, u, v, -⟩ := this <;> refine ⟨_, ⟨(F.1 _ u).2.2.2.1, .inr ⟨_, u, rfl⟩⟩, ?_⟩ <;> ext b <;> simp [dir F u, v] <;> clear * - <;> grind
  have u := sub_nonneg.1 (Zok F g i 0 (by simp)).1; grw [u] at s; have := p (RL (RR i 0) K)
  --> s : … ≤ C * (0.9999999 * V i * (zz g (RL (RR i 0) K) 1 * (2 ^ 36 / 2 ^ #(bx g.n))))
  --> u : ↑(Z i 0) ≤ zz g (RL (RR i 0) K) 1 * (2 ^ 36 / 2 ^ #(bx g.n));  this : 0 < zz g (RL (RR i 0) K) 1
  refine le_of_mul_le_mul_right (a:=zz g (RL (RR i 0) K) 1*(2^36/2^#(bx g.n))) ?_ (by positivity); simp only [mm, z, zero_div] at s ⊢; /-> s : zz g (RR i 0) (sp g.v) / zz g (RR i 0) 1 * zz g (RL (RR i 0) K) 1 * (2 ^ 36 / 2 ^ #(bx g.n)) - 0 * zz g (RL (RR i 6) K) 1 * (2 ^ 36 / 2 ^ #(bx g.n)) ≤ …  ⊢ zz g (RR i 0) (sp g.v) / zz g (RR i 0) 1 * (zz g (RL (RR i 0) K) 1 * (2 ^ 36 / 2 ^ #(bx g.n))) ≤ 0.9999999 * C * V i * (zz g (RL (RR i 0) K) 1 * (2 ^ 36 / 2 ^ #(bx g.n))) -/ linarith
omit F in
theorem main : Facts → Lower (0.292807) := by
  intro F; refine le_csInf (by simp) ?_; rintro β (rfl|⟨h, c, c0, H⟩); /-> F : Facts  ⊢ 0.292807 ≤ 1 -/ norm_num
  --> F : Facts;  β : ℝ;  h : 0 ≤ β;  c : ℝ;  c0 : 0 < c;  H : ∀ (n : ℕ), c ≤ magnetisation β n
  --> ⊢ 0.292807 ≤ β
  by_contra! l; change β < be at l
  --> ⊢ False
  obtain ⟨k, hk⟩ := ((((tendsto_pow_atTop_nhds_zero_of_lt_one (r:=(0.9999999:ℝ)) (by norm_num) (by norm_num)).mul_const (∑ i ∈ range N, |1/V i|)).mul_const (V 0)).eventually_lt_const (u:=c) (by simpa)).exists
  --> k : ℕ;  hk : (0.9999999 ^ k * ∑ i ∈ range N, |1 / V i|) * V 0 < c
  refine hk.not_ge ((H (k+30)).trans (le_trans ?_ (dec F k ⟨k+30, 0, 1, by simp⟩ (by simp) 0 (by simp [N]))))
  --> ⊢ magnetisation β (k + 30) ≤ mm { n := k + 30, v := 0, e := 1, h := ⋯ } (RR 0 0)
  rw [mage]; refine gin _ _ chb (chs _) fun ⟨x, i⟩ => ?_; have := cpos i
  --> x✝ : Site × Fin 3;  x : Site;  i : Fin 3;  this : 0 < coupling i
  --> ⊢ (|Real.tanh (β * coupling (x, i).2)| ≤ if ….e * (2 * (x, i).1 + ee (x, i).2 - 2 * { n := k + 30, v := 0, e := 1, h := ⋯ }.v) ∈ RR 0 0 then 0 else tt ↑(x, i).2) ∧ (if { n := k + 30, v := 0, e := 1, h := ⋯ }.e * (2 * (x, i).1 + ee (x, i).2 - 2 * { n := k + 30, v := 0, e := 1, h := ⋯ }.v) ∈ RR 0 0 then 0 else tt ↑(x, i).2) < 1
  rw [if_neg (by simp +contextual [RR, F.2.2.2.2.1.2.2.2]), abs_of_nonneg (tpos (by positivity))]
  --> ⊢ Real.tanh (β * coupling (x, i).2) ≤ tt ↑(x, i).2 ∧ tt ↑(x, i).2 < 1
  refine ⟨le_trans ?_ (F.2.2.2.2.2.1 i i.2).2, tt1 F i⟩; rw [← Real.tanh_eq]; apply tmon; /-> ⊢ β * coupling (x, i).2 ≤ be * (1 - ↑↑i / 4) -/ fin_cases i <;> simp [coupling] <;> linarith


end
end
```

## Numerical facts for the upper bound

These assertions were checked in ball arithmetic. The proof assumes them, as the proposition `Facts` about exact real numbers, with their definitions in the namespace `Numerics`. A body of `...` stands for an array in the certificate.

```python
def inc(i:Nat)->Nat:...
def prm(i:Nat)->Nat:...
def bk(i:Nat,j:Nat)->Nat:...
def oi(i:Nat)->Nat:...
def ch(i:Nat)->Nat:...
def ln(i:Nat)->Nat:...
def st(i:Nat,j:Nat,k:Nat)->Nat:...
def Ld(i:Nat)->Real:...
NF=17
be=0.30571
N0=prm(0)
NB=prm(1)
@table(NB+1)
def bb(j:Nat)->Nat:return 0 if j==0 else bb(j-1)+inc(j-1)
def uu(n:Nat,x:Nat)->Real:return choose(2*n,n+x)/real(4)**n
@table(4*N0,12)
def u1(n:Nat,x:Nat)->Real:return uu(n,x)
@table(3,NB,12)
def u2(k:Nat,j:Nat,x:Nat)->Real:return uu((k+2)*bb(j),x)
@table(3,N0,N0)
def bw(k:Nat,n:Nat,a:Nat)->Real:return (4/9 if k==0 else 1/9 if k==2 else 1)**a*(3/9 if k==0 else 8/9 if k==2 else 2/9)**(n-a)*choose(n,a)
@table(N0,12,12)
def u3(n:Nat,x:Nat,y:Nat)->Real:return sum(bw(0,n,a)*(u1(a,x)*u1(n-a,y)) for a in range(n+1))
@table(N0,12)
def u4(a:Nat,z:Nat)->Real:return sum(real(n+1)*bw(1,n,a)*u1(n-a,z) for n in range(N0))
@table(N0)
def u5(a:Nat)->Real:return sum(real(n+1)*bw(2,n,a) for n in range(N0))
@table(12,12,12)
def cv(x:Nat,y:Nat,z:Nat)->Real:return sum(u3(a,x,y)*u4(a,z)-u5(a)*(u1(4*a,x)*u1(3*a,y)*u1(2*a,z)) for a in range(N0))/81+sum(real(bb(j+1)-bb(j))*bb(j+1)*(u2(2,j,x)*u2(1,j,y)*u2(0,j,z)) for j in range(NB))
def di(i:Nat,j:Nat,d:Nat,e:Nat,k:Nat)->Nat:return (st(bk(1,5)+j,0,k)+(e if k==d else 1)-(st(bk(1,5)+i,0,k)+1))+(st(bk(1,5)+i,0,k)+1-(st(bk(1,5)+j,0,k)+(e if k==d else 1)))
def ce(i:Nat,j:Nat,d:Nat,e:Nat)->Real:return cv(di(i,j,d,e,0),di(i,j,d,e,1),di(i,j,d,e,2))
def kk(d:Nat)->Real:return be*(1-d/4)
@table(3)
def th(d:Nat)->Real:return (exp(kk(d))-exp(-kk(d)))/(exp(kk(d))+exp(-kk(d)))
@table(64)
def p2(k:Nat)->Nat:return 2**k
@table(8,8)
def sg(g:Nat,c:Nat)->Nat:return sum(g//2**i*(c//2**i) for i in range(3))%2
def Lf(f:Nat,i:Nat,r:Nat)->Real:return (Ld(bk(f,8)+oi(bk(f,5)+i)//8*bk(f,7)+r) if sg(oi(bk(f,5)+i)%8,ch(bk(f,9)+r))==0 else -Ld(bk(f,8)+oi(bk(f,5)+i)//8*bk(f,7)+r))
def gr(f:Nat,i:Nat,j:Nat)->Real:return sum(Lf(f,i,r)*Lf(f,j,r) for r in range(bk(f,7)))
@table(3)
def va(d:Nat)->Real:return sum(sum(gr(1,i,j)*((1-d/4)**2*(2*ce(i,j,d,1)-ce(i,j,d,2)-ce(i,j,d,0))) for j in range(bk(1,3))) for i in range(bk(1,3)))
def xx(f:Nat,i:Nat,j:Nat)->Real:return -2*va(i) if f==0 else -gr(f,i,j) if f==1 else Lf(f,i,0) if bk(f,0)==3 else gr(f,i,j)
def sr(f:Nat,a:Nat,l:Nat,k:Nat)->Nat:return 32-bk(f,2)-st(a,l,k) if k==bk(f,1) else st(a,l,k)
def nk(f:Nat,i:Nat)->Nat:return 6 if bk(f,0)==3 else 0 if bk(f,2)==0 else sum(st(bk(f,5)+i,l,bk(f,1))//16 for l in range(ln(bk(f,5)+i)))
def cl(f:Nat,i:Nat,j:Nat,l:Nat)->Nat:return 1 if bk(f,0)==3 else sum(1 if st(bk(f,5)+i,l,0)==st(bk(f,6)+j,p,0) and st(bk(f,5)+i,l,1)==st(bk(f,6)+j,p,1) and st(bk(f,5)+i,l,2)==st(bk(f,6)+j,p,2) else 0 for p in range(ln(bk(f,6)+j)))
def fc(f:Nat,i:Nat,j:Nat,l:Nat,b:Nat)->Real:return (1 if b==0 else 0) if cl(f,i,j,l)==0 else (1 if b==0 else -th(l//2)) if bk(f,0)==3 else -1 if b==0 else th(bk(f,1))+1/th(bk(f,1))
def fs(f:Nat,i:Nat,l:Nat,b:Nat,k:Nat)->Nat:return (st(bk(f,5)+i,0,k)+1-l%2*2 if b==1 and k==l//2 else st(bk(f,5)+i,0,k)) if bk(f,0)==3 else st(bk(f,5)+i,l,k) if b==0 else sr(f,bk(f,5)+i,l,k)
def dead(f:Nat,i:Nat,j:Nat,r:Nat)->Nat:return sum(1 if r//p2(l)%2==1 and cl(f,i,j,l)==0 else 0 for l in range(nk(f,i)))
@table(NF+1)
def po(f:Nat)->Nat:return sum(bk(g,3)*bk(g,4) for g in range(f))
@table(po(NF))
def pf(p:Nat)->Nat:return sum(1 if po(f+1)<=p else 0 for f in range(NF))
def qi(p:Nat)->Nat:return (p-po(pf(p)))//bk(pf(p),4)
def qj(p:Nat)->Nat:return (p-po(pf(p)))%bk(pf(p),4)
def lv(p:Nat,n:Nat)->Nat:return sum(1-dead(pf(p),qi(p),qj(p),r) for r in range(n))
@table(po(NF)+1)
def pc(p:Nat)->Nat:return 0 if p==0 else pc(p-1)+lv(p-1,p2(nk(pf(p-1),qi(p-1))))
NT=pc(po(NF))
def sp(x:Nat,p:Nat,k:Nat)->Nat:return p if k==0 else sp(x,p+p2(k-1) if p+p2(k-1)<po(NF) and pc(p+p2(k-1))<=x else p,k-1)
@table(NT)
def pp(t:Nat)->Nat:return sp(t,0,26)
def sq(x:Nat,p:Nat,k:Nat)->Nat:return p if k==0 else sq(x,p+p2(k-1) if p+p2(k-1)<p2(nk(pf(pp(x)),qi(pp(x)))) and pc(pp(x))<x and pc(pp(x))+lv(pp(x),p+p2(k-1))<=x else p,k-1)
@table(NT)
def pk(t:Nat)->Nat:return ((qi(pp(t))*8192+qj(pp(t)))*128+sq(t,0,7))*128+pf(pp(t))
def tf(t:Nat)->Nat:return pk(t)%128
def tr(t:Nat)->Nat:return pk(t)//128%128
def tj(t:Nat)->Nat:return pk(t)//16384%8192
def ti(t:Nat)->Nat:return pk(t)//134217728
def le0(f:Nat,i:Nat,j:Nat)->Nat:return ln(bk(f,5)+i)+(ln(bk(f,6)+j)+(nk(f,i)+nk(f,i)))
def raw(f:Nat,i:Nat,j:Nat,r:Nat,l:Nat,k:Nat)->Nat:return st(bk(f,5)+i,l,k) if l<ln(bk(f,5)+i) else sr(f,bk(f,6)+j,l-ln(bk(f,5)+i),k) if l-ln(bk(f,5)+i)<ln(bk(f,6)+j) else fs(f,i,l-ln(bk(f,5)+i)-ln(bk(f,6)+j),0,k) if l-ln(bk(f,5)+i)-ln(bk(f,6)+j)<nk(f,i) else fs(f,i,l-ln(bk(f,5)+i)-ln(bk(f,6)+j)-nk(f,i),r//p2(l-ln(bk(f,5)+i)-ln(bk(f,6)+j)-nk(f,i))%2,k)
def len(t:Nat)->Nat:return le0(tf(t),ti(t),tj(t))
def co(c:Nat,k:Nat)->Nat:return c//p2(7*k)%128
def key(t:Nat)->Nat:
 n=len(t)
 @table(n)
 def u(l:Nat)->Nat:return sum(raw(tf(t),ti(t),tj(t),tr(t),l,k)*p2(7*k) for k in range(3))
 @table(n)
 def w(l:Nat)->Nat:return sum(0 if u(p)!=u(l) else 1 for p in range(n))%2*(1-sum(0 if u(p)!=u(l) else 1 for p in range(l)))
 @table(3,2)
 def v(k:Nat,b:Nat)->Nat:return (32*b+63-sum(w(l)*(co(u(l),k) if b==0 else 32-co(u(l),k)) for l in range(n))//sum(w(l) for l in range(n)))
 @table(n,3,2)
 def z(l:Nat,k:Nat,b:Nat)->Nat:return (v(k,0)+co(u(l),k) if b==0 else v(k,1)-co(u(l),k))*p2(7*k)
 def hh(c:Nat)->Nat:return ((c*2731+5)%2147483647)**2%4294967291
 def h(g:Nat)->Nat:return sum(0 if w(l)==0 else hh(z(l,0,g%2)+z(l,1,g//2%2)+z(l,2,g//4))**2%274877906899 for l in range(n))%274877906899*8+g
 m=min(min(min(h(0),h(1)),min(h(2),h(3))),min(min(h(4),h(5)),min(h(6),h(7))))
 return m//8*p2(26)+m%8*p2(21)+sum(v(k,m//p2(k)%2)*p2(7*k) for k in range(3))
@table(NT)
def ky(t:Nat)->Nat:return key(t)
def cd(t:Nat,l:Nat)->Nat:return sum((co(ky(t),k)+raw(tf(t),ti(t),tj(t),tr(t),l,k) if ky(t)//p2(21+k)%2==0 else co(ky(t),k)-raw(tf(t),ti(t),tj(t),tr(t),l,k))*p2(7*k) for k in range(3))
@table(NT)
def s0(t:Nat)->Nat:return ky(t)//p2(26)*p2(26)+t
def b0(x:Nat,p:Nat,k:Nat)->Nat:return p if k==0 else b0(x,p+p2(k-1) if p+p2(k-1)<=x%2 and p+p2(k-1)<=1 and (x+1-(p+p2(k-1))>=min(NT,x-x%2+2) or s0(x-x%2+p+p2(k-1)-1)<s0(x+1-(p+p2(k-1)))) else p,k-1)
def m0(x:Nat,p:Nat)->Nat:return min(s0(x-x%2+p) if p<1 else 18446744073709551615,s0(x+1-p) if x+1-p<min(NT,x-x%2+2) else 18446744073709551615)
@table(NT)
def s1(t:Nat)->Nat:return m0(t,b0(t,0,1))
# Left out here: 100 repetitive lines, which define b1, m1, s2, b2, m2, s3, b3, m3, s4, b4, m4, s5 and more.

def si(x:Nat,p:Nat,k:Nat)->Nat:return p if k==0 else si(x,p+p2(k-1) if p+p2(k-1)<NT and s26(p+p2(k-1))<=x else p,k-1)
def so(t:Nat)->Nat:return s26(t)%67108864
@table(NT)
def sI(t:Nat)->Nat:return si(s0(t),0,26)
def iv(f:Nat,i:Nat,j:Nat,r:Nat)->Nat:return pc(po(f)+i*bk(f,4)+j)+lv(po(f)+i*bk(f,4)+j,r)
def dif(s:Nat,t:Nat)->Nat:
 n=len(s)+len(t)
 @table(n)
 def u(l:Nat)->Nat:return cd(s,l) if l<len(s) else cd(t,l-len(s))
 return sum(sum(1 if u(p)==u(l) else 0 for p in range(n))%2 for l in range(n))
@table(NT)
def br(t:Nat)->Nat:return dif(so(t),so(t+1)) if t+1<NT else 1
@table(NT)
def cf(t:Nat)->Real:return xx(tf(t),ti(t),tj(t))*prod(fc(tf(t),ti(t),tj(t),l,tr(t)//p2(l)%2) for l in range(nk(tf(t),ti(t))))
@table(NT)
def ac(t:Nat)->Real:return 0 if t==0 else ac(t-1)+cf(so(t-1)) if br(t-1)==0 else 0
def od(t:Nat)->Nat:return sum(sum(1 if cd(t,p)==cd(t,l) else 0 for p in range(len(t)))%2 for l in range(len(t)))
assert all(bk(f,1)<4 and bk(f,2)<2 and (bk(f,1)<3 or bk(f,2)==0) and (bk(f,1)==3 and bk(f,4)==1 and ln(bk(f,6))==0 if bk(f,0)==3 or f==0 else bk(f,4)==bk(f,3) and bk(f,6)==bk(f,5)) and all((0<ln(bk(f,5)+i) if bk(f,0)==3 else nk(f,i)<=ln(bk(f,5)+i)) and all(all(0<st(bk(f,5)+i,l,k) and st(bk(f,5)+i,l,k)<31 for k in range(3)) and all(l==p or not(st(bk(f,5)+i,l,0)==st(bk(f,5)+i,p,0) and st(bk(f,5)+i,l,1)==st(bk(f,5)+i,p,1) and st(bk(f,5)+i,l,2)==st(bk(f,5)+i,p,2)) for p in range(ln(bk(f,5)+i))) and (bk(f,1)==3 or (st(bk(f,5)+i,l,bk(f,1))==16 and bk(f,2)==1 if l<nk(f,i) else st(bk(f,5)+i,l,bk(f,1))+bk(f,2)<17)) for l in range(ln(bk(f,5)+i))) for i in range(bk(f,3))) for f in range(NF))
assert bk(0,0)==4 and bk(0,2)==0 and bk(0,3)==3 and bk(1,0)==2 and bk(1,1)==3 and bk(1,2)==0 and 10**18<=bb(NB) and all(ln(bk(0,5)+i)==2 and all(st(bk(0,5)+i,1,k)==st(bk(0,5)+i,0,k)+(1 if k==i else 0) for k in range(3)) for i in range(3)) and all(ln(bk(1,5)+i)==1 for i in range(bk(1,3)))
assert all(sI(t)<NT and so(sI(t))==t and (tf(t)<NF and ti(t)<bk(tf(t),3) and tj(t)<bk(tf(t),4) and tr(t)<2**nk(tf(t),ti(t))) and iv(tf(t),ti(t),tj(t),tr(t))==t and all(all((co(cd(t,l),k)==raw(tf(t),ti(t),tj(t),tr(t),l,k)+co(ky(t),k) if ky(t)//p2(21+k)%2==0 else co(cd(t,l),k)+raw(tf(t),ti(t),tj(t),tr(t),l,k)==co(ky(t),k)) for k in range(3)) for l in range(len(t))) for t in range(NT))
assert all(all(bk(f,3)<=i or all(all(dead(f,i,j,r)!=0 or iv(f,i,j,r)<NT and tf(iv(f,i,j,r))==f and ti(iv(f,i,j,r))==i and tj(iv(f,i,j,r))==j and tr(iv(f,i,j,r))==r for r in range(2**nk(f,i))) for j in range(bk(f,4))) for f in range(NF)) for i in range(sum(bk(f,3) for f in range(NF))))
assert show(sum(0 if br(t)==0 else ac(t)+cf(so(t)) if od(so(t))==0 else abs(ac(t)+cf(so(t))) for t in range(NT))+sum((th(d)+1/th(d))*va(d) for d in range(3))+show(0.0000003*sum(sum(abs(gr(1,i,j)) for j in range(bk(1,3))) for i in range(bk(1,3)))))<0
```

The certificate's arrays, by value or by size: Ld: 939885; inc: 99412; prm = [1500, 99412]; bk: 17 × 10; oi: 67273; ch: 4723; ln: 67273; st: 67273 × 12 × 3.

The calls to `show` printed:

```text
[2.769225176381403906714212e-6 +/- 2.56e-31]
[-0.0003072476785092147270597381 +/- 2.70e-25]
```

## Proof for the upper bound

What is the same as in the lower bound's proof, or nearly so, is left out.

```lean
-- Left out here: 23 repetitive declarations (Ob, Ch, ch1, …, tmon).
section
noncomputable section
open Finset Problem Function
abbrev To (m : ℕ) := Fin 3 → ZMod (2*m+4)
abbrev Fn (m) := To m → ℝ
variable {m : ℕ} (w K : Fin 3 → ℝ) (u v : Fn m) (d : Fin 3) (s : ℕ)
abbrev ei (i : Fin 3) : To m := Pi.single i 1
def La : Fn m := fun x => ∑ i, w i*(2*u x-u (x+ei i)-u (x-ei i))
def ED := ∑ i, ∑ x, w i*((u (x+ei i)-u x)*(v (x+ei i)-v x))
lemma trs (a) : ∑ x, u (x+a) = ∑ x, u x := Equiv.sum_comp (.addRight a) u
lemma EL : ED w u v = ∑ x, La w u x*v x := by
  simp only [ED, La, sum_mul]; rw [eq_comm, sum_comm]; congr! 1 with i
  --> i : Fin 3;  a✝ : i ∈ univ
  --> ⊢ ∑ x, w i * (2 * u x - u (x + ei i) - u (x - ei i)) * v x = ∑ x, w i * ((u (x + ei i) - u x) * (v (x + ei i) - v x))
  have := trs (fun x => w i*(u x-u (x-ei i))*v x) (ei i)
  --> this : ∑ x, w i * (u (x + ei i) - u (x + ei i - ei i)) * v (x + ei i) = ∑ x, w i * (u x - u (x - ei i)) * v x
  rw [← add_left_inj (∑ x : To m, _)]; nth_rw 2 [this]; simp only [← sum_add_distrib]; congr! 1; simp; /-> x✝ : To m;  a✝ : x✝ ∈ univ  ⊢ w i * (2 * u x✝ - u (x✝ + ei i) - u (x✝ - ei i)) * v x✝ + w i * (u (x✝ + ei i) - u x✝) * v (x✝ + ei i) = w i * ((u (x✝ + ei i) - u x✝) * (v (x✝ + ei i) - v x✝)) + w i * (u x✝ - u (x✝ - ei i)) * v x✝ -/ ring
def Iso (g : To m → To m) := ∃ e v : To m, (∀ i, e i = 1 ∨ e i = -1) ∧ g = (e*·+v)
lemma Iso.bij {g : To m → _} (h : Iso g) : g.Bijective := by
  obtain ⟨e, v, h, rfl⟩ := h; refine Injective.bijective_of_finite fun x y k => funext fun i => ?_
  --> e v : To m;  h : ∀ (i : Fin 3), e i = 1 ∨ e i = -1;  x y : To m;  k : e * x + v = e * y + v
  --> i : Fin 3  ⊢ x i = y i
  rcases h i with h|h <;> simpa [h] using congrFun k i
lemma Iso.sum {g : To m → _} (h : Iso g) (f : _ → _ → ℝ) (k : ∀ x y, f x y = f y x) (i) : ∑ x, f (g (x+ei i)) (g x) = ∑ x, f (x+ei i) x := by
  have b := h.bij; obtain ⟨e, v, h, rfl⟩ := h
  --> e v : To m;  h : ∀ (i : Fin 3), e i = 1 ∨ e i = -1;  b : Bijective fun x => e * x + v
  --> ⊢ ∑ x, f ((fun x => e * x + v) (x + ei i)) ((fun x => e * x + v) x) = ∑ x, f (x + ei i) x
  symm; /-> ⊢ ∑ x, f (x + ei i) x = ∑ x, f ((fun x => e * x + v) (x + ei i)) ((fun x => e * x + v) x) -/ rcases h i with h|h <;> [skip; rw [← trs _ (-ei i)]] <;> rw [← b.sum_comp] <;> simp [mul_add, ← Pi.single_mul_right, h, Pi.single_neg, add_right_comm _ _ v, k]
lemma Iso.ed {g} (h : Iso g) : ED w (u∘g) (v∘g) = ED w u v := sum_congr rfl fun i _ => h.sum (fun x y => w i*((u x-u y)*(v x-v y))) (by intros; ring) i
def rf (x : To m) := update x d (-s-x d)
@[simp] lemma rf2 (x : To m) : rf d s (rf d s x) = x := by simp [rf]
lemma rfi : Iso (@rf m d s) := ⟨update 1 d (-1), Pi.single d (-s), fun i => by by_cases i = d <;> simp [*], by ext x i; by_cases i = d <;> simp [*, rf]; /-> x : To m;  i : Fin 3;  h✝ : i = d  ⊢ -↑s - x d = -x d + -↑s -/ ring⟩
abbrev Op (x : To m) := 0 < 2*(x d).val+s ∧ 2*(x d).val+s < 2*m+4
abbrev Cr (x : To m) := s = 1 ∧ ((x d).val = 0 ∨ (x d).val = m+1)
lemma vad (a : ZMod (2*m+4)) (h : s < 2) : a.val < 2*m+4 ∧ (a+s).val < 2*m+4 ∧ (a.val+s = (a+s).val ∨ a.val+s = (a+s).val+(2*m+4)) := by
  have := @ZMod.val_add_of_lt _ a s; have := @ZMod.val_add_val_of_le _ _ a s; have := @ZMod.val_cast_of_lt (2*m+4) s; have := a.val_lt; have := (a+s).val_lt; /-> this✝³ : a.val + (↑s).val < 2 * m + 4 → (a + ↑s).val = a.val + (↑s).val;  this✝² : 2 * m + 4 ≤ a.val + (↑s).val → a.val + (↑s).val = (a + ↑s).val + (2 * m + 4);  this✝¹ : s < 2 * m + 4 → (↑s).val = s;  this✝ : a.val < 2 * m + 4;  this : (a + ↑s).val < 2 * m + 4 -/ omega
lemma rfv (h : s < 2) (x : To m) : (Op d s x → ¬Op d s (rf d s x)) ∧ (¬Op d s x → ¬Op d s (rf d s x) → rf d s x = x) := by
  have a := @vad m s (-s-x d) h; rw [show -s-x d+s = -x d by ring, ZMod.neg_val] at a; have := (x d).val_lt
  --> a : (-↑s - x d).val < 2 * m + 4 ∧ (if x d = 0 then 0 else 2 * m + 4 - (x d).val) < 2 * m + 4 ∧ (((-↑s - x d).val + s = if x d = 0 then 0 else 2 * m + 4 - (x d).val) ∨ (-↑s - x d).val + s = (if x d = 0 then 0 else 2 * m + 4 - (x d).val) + (2 * m + 4))
  --> this : (x d).val < 2 * m + 4
  simp only [Op, rf, update_self, update_eq_self_iff, ← (ZMod.val_injective (2*m+4)).eq_iff, ZMod.val_zero] at *; split_ifs at a <;> omega
lemma geo (h : s < 2) (k : ∀ x, ¬Op d s x → v x = 0) {x} (o : Op d s x) : La w (v∘rf d s) x = if Cr d s x then -w d*v x else 0 := by
  have z (y) (o : Op d s y) := k _ ((rfv d s h y).1 o)
  --> z : ∀ (y : To m), Op d s y → v (rf d s y) = 0
  have q (a : ZMod _) (ha : x d+a+1 = x d ∨ x d+1 = x d+a) : v (rf d s (x+Pi.single d a)) = if s = 1 ∧ m+1 < (x d+a).val then v x else 0 := by
    have b := @vad m s (-s-(x d+a)) h; rw [show -s-(x d+a)+s = -(x d+a) by ring, ZMod.neg_val] at b
    --> b : (-↑s - (x d + a)).val < 2 * m + 4 ∧ (if x d + a = 0 then 0 else 2 * m + 4 - (x d + a).val) < 2 * m + 4 ∧ (((-↑s - (x d + a)).val + s = if x d + a = 0 then 0 else 2 * m + 4 - (x d + a).val) ∨ (-↑s - (x d + a)).val + s = (if x d + a = 0 then 0 else 2 * m + 4 - (x d + a).val) + (2 * m + 4))
    have c := vad 1 (x d) (by simp); have e := vad 1 (x d+a) (by simp)
    --> c : (x d).val < 2 * m + 4 ∧ (x d + ↑1).val < 2 * m + 4 ∧ ((x d).val + 1 = (x d + ↑1).val ∨ (x d).val + 1 = (x d + ↑1).val + (2 * m + 4))
    --> e : (x d + a).val < 2 * m + 4 ∧ (x d + a + ↑1).val < 2 * m + 4 ∧ ((x d + a).val + 1 = (x d + a + ↑1).val ∨ (x d + a).val + 1 = (x d + a + ↑1).val + (2 * m + 4))
    simp only [← (ZMod.val_injective (2*m+4)).eq_iff, ZMod.val_zero, Nat.cast_one] at ha b c e; have := o.1; have := o.2
    --> ha : (x d + a + 1).val = (x d).val ∨ (x d + 1).val = (x d + a).val
    --> b : (-↑s - (x d + a)).val < 2 * m + 4 ∧ (if (x d + a).val = 0 then 0 else 2 * m + 4 - (x d + a).val) < 2 * m + 4 ∧ (((-↑s - (x d + a)).val + s = if (x d + a).val = 0 then 0 else 2 * m + 4 - (x d + a).val) ∨ (-↑s - (x d + a)).val + s = (if (x d + a).val = 0 then 0 else 2 * m + 4 - (x d + a).val) + (2 * m + 4))
    --> c : (x d).val < 2 * m + 4 ∧ (x d + 1).val < 2 * m + 4 ∧ ((x d).val + 1 = (x d + 1).val ∨ (x d).val + 1 = (x d + 1).val + (2 * m + 4))
    --> e : (x d + a).val < 2 * m + 4 ∧ (x d + a + 1).val < 2 * m + 4 ∧ ((x d + a).val + 1 = (x d + a + 1).val ∨ (x d + a).val + 1 = (x d + a + 1).val + (2 * m + 4))
    --> this✝ : 0 < 2 * (x d).val + s;  this : 2 * (x d).val + s < 2 * m + 4
    split; congr 1; ext i; by_cases q : i = d <;> simp [rf, q]; apply ZMod.val_injective; /-> h✝ : s = 1 ∧ m + 1 < (x d + a).val;  i : Fin 3;  q : i = d  ⊢ (-↑s - (x d + a)).val = (x d).val -/ split_ifs at b <;> omega
    --> h✝ : ¬(s = 1 ∧ m + 1 < (x d + a).val)  ⊢ v (rf d s (x + Pi.single d a)) = 0
    apply k; simp only [Op, rf, update_self, Pi.add_apply, Pi.single_eq_same]; /-> ⊢ ¬(0 < 2 * (-↑s - (x d + a)).val + s ∧ 2 * (-↑s - (x d + a)).val + s < 2 * m + 4) -/ split_ifs at b <;> omega
  rw [La, Fintype.sum_eq_single d fun i n => by simp only [comp]; /-> i : Fin 3;  n : i ≠ d  ⊢ w i * (2 * v (rf d s x) - v (rf d s (x + ei i)) - v (rf d s (x - ei i))) = 0 -/ rw [z, z, z] <;> simp [Op, n, o.1, o.2]]
  --> ⊢ w d * (2 * (v ∘ rf d s) x - (v ∘ rf d s) (x + ei d) - (v ∘ rf d s) (x - ei d)) = if Cr d s x then -w d * v x else 0
  simp only [comp, sub_eq_add_neg, ← Pi.single_neg]; rw [z _ o, q _ (by simp), q _ (by simp)]
  --> ⊢ w d * ((2 * 0 + -if s = 1 ∧ m + 1 < (x d + 1).val then v x else 0) + -if s = 1 ∧ m + 1 < (x d + -1).val then v x else 0) = if Cr d s x then -w d * v x else 0
  have c := vad 1 (x d) (by simp); have e := vad 1 (x d+-1) (by simp); simp at c e; clear q z k; /-> c : (x d).val < 2 * m + 4 ∧ (x d + 1).val < 2 * m + 4 ∧ ((x d).val + 1 = (x d + 1).val ∨ (x d).val + 1 = (x d + 1).val + (2 * m + 4));  e : (x d + -1).val < 2 * m + 4 ∧ (x d).val < 2 * m + 4 ∧ ((x d + -1).val + 1 = (x d).val ∨ (x d + -1).val + 1 = (x d).val + (2 * m + 4)) -/ grind
def sv (σ : To m → Bool) : Fn m := fun x => if σ x then 1 else -1
@[simp] lemma sv2 (σ) (x : To m) : sv σ x*sv σ x = 1 := by grind [sv]
def wt := (-ED K u u/2).exp
def Ex (f : Fn m → ℝ) := (∑ σ, f (sv σ)*wt K (sv σ)) / ∑ σ, wt K (@sv m σ)
lemma Exs {ι} (I : Finset ι) (f : ι → Fn m → ℝ) : Ex K (fun u => ∑ i ∈ I, f i u) = ∑ i ∈ I, Ex K (f i) := by simp only [Ex, sum_mul, ← sum_div]; /-> ⊢ (∑ x, ∑ i ∈ I, f i (sv x) * wt K (sv x)) / ∑ σ, wt K (sv σ) = (∑ i ∈ I, ∑ σ, f i (sv σ) * wt K (sv σ)) / ∑ σ, wt K (sv σ) -/ rw [sum_comm]
lemma Exm (c) (f : Fn m → ℝ) : Ex K (c*f ·) = c*Ex K f := by simp only [Ex, mul_assoc, ← mul_sum, mul_div_assoc]
lemma Exd (f g : Fn m → ℝ) : Ex K (fun u => f u-g u) = Ex K f-Ex K g := by simp [Ex, sub_mul, sub_div]
lemma Exc {f g : Fn m → ℝ} (h : ∀ u : Fn m, (∀ x, u x*u x = 1) → f u = g u) : Ex K f = Ex K g := by simp [Ex, h]
lemma Exp {f : Fn m → ℝ} (h : ∀ σ, 0 ≤ f (sv σ)) : 0 ≤ Ex K f := div_nonneg (sum_nonneg fun _ _ => mul_nonneg (h _) (Real.exp_nonneg _)) (by unfold wt; /-> ⊢ 0 ≤ ∑ σ, Real.exp (-ED K (sv σ) (sv σ) / 2) -/ positivity)
@[simp] lemma Ex1 (c) : @Ex m K (fun _ => c) = c := by rw [Ex, ← mul_sum, mul_div_cancel_right₀]; unfold wt; /-> ⊢ ∑ i, Real.exp (-ED K (sv i) (sv i) / 2) ≠ 0 -/ positivity
lemma Exb {f : Fn m → ℝ} (h : ∀ σ, |f (sv σ)| ≤ 1) : |Ex K f| ≤ 1 := by
  have a := @Exp m K (1-f ·) (by grind); have b := @Exp m K (f ·- -1) (by grind); rw [Exd, Ex1] at a b; /-> a : 0 ≤ 1 - Ex K f;  b : 0 ≤ Ex K f - -1 -/ grind
lemma Iso.ex {g} (h : Iso g) (f : Fn m → ℝ) : Ex K (fun u => f (u∘g)) = Ex K f :=
  congrArg (·/_) (Fintype.sum_bijective _ h.bij.comp_right _ _ fun σ => by rw [wt, ← h.ed]; /-> ⊢ (fun u => f (u ∘ g)) (sv σ) * Real.exp (-ED K (sv σ ∘ g) (sv σ ∘ g) / 2) = f (sv (σ ∘ g)) * wt K (sv (σ ∘ g)) -/ rfl)
lemma dlr (x) (f : Fn m → ℝ) (h : ∀ u a, f (update u x a) = f u) : Ex K (fun u => f u*u x*(u x*La K u x).exp) = 0 := by
  have e (i) : @ei m i ≠ 0 := by have : Fact (1 < 2*m+4) := ⟨by omega⟩; simp
  refine div_eq_zero_iff.2 (.inl (sum_ninvolution (fun σ => update σ x !σ x) (fun σ => ?_) (by simp) (by simp) (by simp)))
  --> σ : To m → Bool
  --> ⊢ (fun u => …) (sv σ) * wt K (sv σ) + (fun u => f u * u x * Real.exp (u x * La K u x)) (sv (update σ x !σ x)) * wt K (sv (update σ x !σ x)) = 0
  rw [show sv (update σ x !σ x) = update (sv σ) x (-sv σ x) by ext; grind [sv]]; generalize sv σ = u; simp only [h, mul_assoc, wt, ← Real.exp_add]
  --> u : Fn m
  --> ⊢ f u * (u x * Real.exp (u x * La K u x + -ED K u u / 2)) + f u * (update u x (-u x) x * Real.exp (update u x (-u x) x * La K (update u x (-u x)) x + -ED K (update u x (-u x)) (update u x (-u x)) / 2)) = 0
  set v := update u x (-u x)
  --> ⊢ … + f u * (v x * Real.exp (v x * La K v x + -ED K v v / 2)) = 0
  have : ED K v v = ED K u u+(ED K u (v-u)+ED K v (v-u)) := by simp only [ED, ← sum_add_distrib, Pi.sub_apply]; congr! 2; /-> x✝¹ : Fin 3;  a✝¹ : x✝¹ ∈ univ;  a✝ : x✝ ∈ univ  ⊢ K x✝¹ * ((v (x✝ + ei x✝¹) - v x✝) * (v (x✝ + ei x✝¹) - v x✝)) = K x✝¹ * ((u (x✝ + ei x✝¹) - u x✝) * (u (x✝ + ei x✝¹) - u x✝)) + (K x✝¹ * ((u (x✝ + ei x✝¹) - u x✝) * (v (x✝ + ei x✝¹) - u (x✝ + ei x✝¹) - (v x✝ - u x✝))) + K x✝¹ * ((v (x✝ + ei x✝¹) - v x✝) * (v (x✝ + ei x✝¹) - u (x✝ + ei x✝¹) - (v x✝ - u x✝)))) -/ ring
  rw [this, show v-u = Pi.single x (-2*u x) by ext; simp [v]; grind]; simp [EL _ _ (Pi.single _ _), Pi.single_apply, v]; /-> ⊢ … + -(f u * (u x * Real.exp (-(u x * La K (update u x (-u x)) x) + (La K (update u x (-u x)) x * (2 * u x) + La K u x * (2 * u x) + -ED K u u) / 2))) = 0 -/ ring_nf
def fo : Fn m := fun x => if Op d s x then u (rf d s x) else u x
lemma fold (h : s < 2) (B : Fn m → Fn m → ℝ) (a : ∀ u v w, B (u+v) w = B u w+B v w) (b : ∀ u v, B u v = B v u) (c : ∀ u v, B (u∘rf d s) (v∘rf d s) = B u v) : B (fo (u∘rf d s) d s) (fo (u∘rf d s) d s)+B (fo u d s) (fo u d s) = 2*B u u+2*B ((u-fo u d s)∘rf d s) (u-fo u d s) := by
  have e : fo u d s∘rf d s = fo u d s ∧ fo (u∘rf d s) d s = u+(u-fo u d s)∘rf d s := by
    constructor <;> ext x <;> have := rfv d s h x <;> simp only [fo, comp, rf2, Pi.add_apply, Pi.sub_apply] <;> split_ifs <;> simp_all only [not_false_eq_true, true_implies] <;> grind
  rw [e.2]; replace e := e.1; generalize fo u d s = z at e; obtain ⟨v, rfl⟩ : ∃ v, u = v+z := ⟨u-z, by simp⟩
  --> z : Fn m;  e : z ∘ rf d s = z
  --> ⊢ B (v + z + (v + z - z) ∘ rf d s) (v + z + (v + z - z) ∘ rf d s) + B z z = 2 * B (v + z) (v + z) + 2 * B ((v + z - z) ∘ rf d s) (v + z - z)
  have k := c v z; rw [e] at k; simp only [add_sub_cancel_right, a, fun w u v => (b w (u+v)).trans (a ..), c, b z, b v (v∘_), k]; /-> k : B (v ∘ rf d s) z = B v z  ⊢ B v v + B v z + B (v ∘ rf d s) v + (B v z + B z z + B v z) + (B (v ∘ rf d s) v + B v z + B v v) + B z z = 2 * (B v v + B v z + (B v z + B z z)) + 2 * B (v ∘ rf d s) v -/ ring
def Kn (A B : Finset (To m)) (u : Fn m) := (∏ z ∈ A, u z)*(∏ z ∈ B, u (rf d s z))*∏ z ∈ A, if z ∈ B ∧ Op d s z then ((K d).tanh+1/(K d).tanh)*(u z*u (rf d s z))-1 else 1
lemma rp (h : s < 2) (hK : 0 < K d) {ι} (I : Finset ι) (c : ι → ℝ) (A : ι → Finset (To m)) (hA : ∀ a, ∀ z ∈ A a, Op d s z → Cr d s z) : 0 ≤ ∑ a ∈ I, ∑ b ∈ I, c a*c b*Ex K (Kn K d s (A a) (A b)) := by
  let G : Submonoid (ι → ι → (To m → Bool) → ℝ) := ⟨⟨Set.range fun (F : ι → Fn m → ℝ) a b σ => F a (fo (sv σ) d s)*F b (fo (sv σ∘rf d s) d s), by rintro _ _ ⟨F, rfl⟩ ⟨G, rfl⟩; use F*G; ext; simp; ring⟩, 1, by ext; /-> x✝² x✝¹ : ι;  x✝ : To m → Bool  ⊢ (fun F a b σ => F a (fo (sv σ) d s) * F b (fo (sv σ ∘ rf d s) d s)) 1 x✝² x✝¹ x✝ = 1 x✝² x✝¹ x✝ -/ simp⟩
  have P (k) (hk : k ∈ G.subsemiringClosure) : 0 ≤ ∑ a ∈ I, ∑ b ∈ I, c a*c b*∑ σ, k a b σ := by
    induction' hk using AddSubmonoid.closure_induction with k hk _ _ _ _ a b; rotate_left; simp; /-> hx✝ : x✝ ∈ AddSubmonoid.closure ↑G;  hy✝ : y✝ ∈ AddSubmonoid.closure ↑G;  a : 0 ≤ ∑ a ∈ I, ∑ b ∈ I, c a * c b * ∑ σ, x✝ a b σ;  b : 0 ≤ ∑ a ∈ I, ∑ b ∈ I, c a * c b * ∑ σ, y✝ a b σ  ⊢ 0 ≤ ∑ a ∈ I, ∑ b ∈ I, c a * c b * ∑ σ, (x✝ + y✝) a b σ -/ simpa [sum_add_distrib, mul_add] using add_nonneg a b
    --> hk : k ∈ ↑G
    obtain ⟨F, rfl⟩ := hk; let f σ := ∑ a ∈ I, c a*F a (fo (sv σ) d s)
    --> F : ι → Fn m → ℝ
    --> ⊢ 0 ≤ ∑ a ∈ I, ∑ b ∈ I, c a * c b * ∑ σ, (fun F a b σ => F a (fo (sv σ) d s) * F b (fo (sv σ ∘ rf d s) d s)) F a b σ
    suffices 0 ≤ ∑ σ, f σ*f (σ∘rf d s) by
      --> this : 0 ≤ ∑ σ, f σ * f (σ ∘ rf d s)
      simp only [f, sum_mul_sum] at this; simp only [mul_sum, ← sum_comm (s:=univ)]; /-> this : 0 ≤ ∑ x, ∑ i ∈ I, ∑ j ∈ I, c i * F i (fo (sv x) d s) * (c j * F j (fo (sv (x ∘ rf d s)) d s))  ⊢ 0 ≤ ∑ x, ∑ y ∈ I, ∑ y_1 ∈ I, c y * c y_1 * (F y (fo (sv x) d s) * F y_1 (fo (sv x ∘ rf d s) d s)) -/ exact this.trans_eq (by congr! 3; /-> x✝² : To m → Bool;  a✝² : x✝² ∈ univ;  x✝¹ : ι;  a✝¹ : x✝¹ ∈ I;  x✝ : ι;  a✝ : x✝ ∈ I  ⊢ c x✝¹ * F x✝¹ (fo (sv x✝²) d s) * (c x✝ * F x✝ (fo (sv (x✝² ∘ rf d s)) d s)) = c x✝¹ * c x✝ * (F x✝¹ (fo (sv x✝²) d s) * F x✝ (fo (sv x✝² ∘ rf d s) d s)) -/ exact mul_mul_mul_comm ..)
    let X (σ τ : To m → Bool) x := if Op d s (rf d s x) then τ x else σ x
    have : 0 ≤ ∑ p : _×_×_, f (X p.1 p.2.1)*f (X p.1 p.2.2) := by simp only [Fintype.sum_prod_type, ← sum_mul_sum, ← sq]; /-> ⊢ 0 ≤ ∑ x, (∑ i, f (X x i)) ^ 2 -/ positivity
    --> this : 0 ≤ ∑ p, f (X p.1 p.2.1) * f (X p.1 p.2.2)
    have i : Involutive fun p : _×_×(To m → Bool) => (fun x => if Op d s x then p.2.2 (rf d s x) else X p.1 p.2.1 x, X p.2.1 p.1, X p.2.2 (p.1∘rf d s)) := by
      intro p; /-> p : (To m → Bool) × (To m → Bool) × (To m → Bool)  ⊢ (fun p => …) ((fun p => (fun x => if Op d s x then p.2.2 (rf d s x) else X p.1 p.2.1 x, X p.2.1 p.1, X p.2.2 (p.1 ∘ rf d s))) p) = p -/ ext x <;> simp only [X, comp, rf2] <;> grind [rfv d s h x]
    --> i : Involutive fun p => (fun x => if Op d s x then p.2.2 (rf d s x) else X p.1 p.2.1 x, X p.2.1 p.1, X p.2.2 (p.1 ∘ rf d s))
    rw [Fintype.sum_bijective _ i.bijective _ (fun p => f p.1*f (p.1∘rf d s)) fun p => by simp only [f]; congr! 4 <;> ext x <;> simp only [fo, sv, X, comp, rf2] <;> grind [rfv d s h x], Fintype.sum_prod_type] at this
    --> this : 0 ≤ ∑ x, ∑ y, f (x, y).1 * f ((x, y).1 ∘ rf d s)
    simpa [← mul_sum] using this
  let E (u : Fn m) := (-ED K u u/4).exp
  have := P _ (mul_mem (AddSubmonoid.subset_closure ⟨fun _ => E, rfl⟩) (prod_mem (t:=univ) (f:=fun z a b σ => Kn K d s (A a∩{z}) (A b∩{z}) (sv σ)*((if Cr d s z then -K d*(sv σ-fo (sv σ) d s) z else 0)*(sv σ-fo (sv σ) d s) z/2).exp) fun z _ => ?_))
  --> this : 0 ≤ ∑ a ∈ I, ∑ b ∈ I, c a * c b * ∑ σ, (((fun F a b σ => F a (fo (sv σ) d s) * F b (fo (sv σ ∘ rf d s) d s)) fun x => E) * ∏ c, fun a b σ => Kn K d s (A a ∩ {c}) (A b ∩ {c}) (sv σ) * Real.exp ((if Cr d s c then -K d * (sv σ - fo (sv σ) d s) c else 0) * (sv σ - fo (sv σ) d s) c / 2)) a b σ
  · simp only [Ex, mul_div_assoc', ← sum_div]; refine div_nonneg (this.trans_eq ?_) (by unfold wt; positivity); congr! 4 with a _ b _ σ
    --> a : ι;  a✝² : a ∈ I;  b : ι;  a✝¹ : b ∈ I;  σ : To m → Bool;  a✝ : σ ∈ univ
    --> ⊢ (((fun F a b σ => F a (fo (sv σ) d s) * F b (fo (sv σ ∘ rf d s) d s)) fun x => E) * ∏ c, fun a b σ => Kn K d s (A a ∩ {c}) (A b ∩ {c}) (sv σ) * Real.exp ((if Cr d s c then -K d * (sv σ - fo (sv σ) d s) c else 0) * (sv σ - fo (sv σ) d s) c / 2)) a b σ = Kn K d s (A a) (A b) (sv σ) * wt K (sv σ)
    have e := fold (sv σ) d s h (ED K) (by intros; simp only [ED, ← sum_add_distrib, Pi.add_apply]; congr! 2; ring) (by simp [ED, mul_comm]) fun _ _ => (rfi d s).ed ..
    --> e : ED K (fo (sv σ ∘ rf d s) d s) (fo (sv σ ∘ rf d s) d s) + ED K (fo (sv σ) d s) (fo (sv σ) d s) = 2 * ED K (sv σ) (sv σ) + 2 * ED K ((sv σ - fo (sv σ) d s) ∘ rf d s) (sv σ - fo (sv σ) d s)
    simp only [Pi.mul_apply, Finset.prod_apply, prod_mul_distrib, E, wt, ← Real.exp_sum]; rw [mul_left_comm, ← Real.exp_add, ← Real.exp_add]; congr 1
    --> ⊢ ∏ x, Kn K d s (A a ∩ {x}) (A b ∩ {x}) (sv σ) = Kn K d s (A a) (A b) (sv σ)
    · simp only [Kn, prod_mul_distrib, ← prod_ite_mem, prod_comm (s:=univ)]; simp
    --> ⊢ Real.exp (-ED K (fo (sv σ) d s) (fo (sv σ) d s) / 4 + -ED K (fo (sv σ ∘ rf d s) d s) (fo (sv σ ∘ rf d s) d s) / 4 + ∑ x, (if Cr d s x then -K d * (sv σ - fo (sv σ) d s) x else 0) * (sv σ - fo (sv σ) d s) x / 2) = Real.exp (-ED K (sv σ) (sv σ) / 2)
    rw [EL _ (_∘_)] at e; congr 1; rw [← sum_div, sum_congr rfl (g:=fun x => La K ((sv σ-fo (sv σ) d s)∘rf d s) x*(sv σ-fo (sv σ) d s) x)]; /-> e : … = 2 * ED K (sv σ) (sv σ) + 2 * ∑ x, La K ((sv σ - fo (sv σ) d s) ∘ rf d s) x * (sv σ - fo (sv σ) d s) x  ⊢ … + (∑ x, La K ((sv σ - fo (sv σ) d s) ∘ rf d s) x * (sv σ - fo (sv σ) d s) x) / 2 = -ED K (sv σ) (sv σ) / 2 -/ linarith
    --> e : … = 2 * ED K (sv σ) (sv σ) + 2 * ∑ x, La K ((sv σ - fo (sv σ) d s) ∘ rf d s) x * (sv σ - fo (sv σ) d s) x
    --> ⊢ ∀ x ∈ univ, … = La K ((sv σ - fo (sv σ) d s) ∘ rf d s) x * (sv σ - fo (sv σ) d s) x
    have k (x) (o : ¬Op d s x) : (sv σ-fo (sv σ) d s) x = 0 := sub_eq_zero.2 (if_neg o).symm
    intro x _; by_cases o : Op d s x; rw [geo _ _ _ _ h k o]; /-> x : To m;  a✝ : x ∈ univ;  o : ¬Op d s x -/ simp only [k x o, mul_zero]
  --> z : To m;  x✝ : z ∈ univ
  --> ⊢ (fun a b σ => Kn K d s (A a ∩ {z}) (A b ∩ {z}) (sv σ) * Real.exp ((if Cr d s z then -K d * (sv σ - fo (sv σ) d s) z else 0) * (sv σ - fo (sv σ) d s) z / 2)) ∈ G.subsemiringClosure
  simp only [Kn, inter_comm _ {z}, ← prod_ite_mem, prod_singleton, mem_inter, mem_singleton, true_and]
  --> ⊢ (fun a b σ => (((if z ∈ A a then sv σ z else 1) * if z ∈ A b then sv σ (rf d s z) else 1) * if z ∈ A a then if z ∈ A b ∧ Op d s z then (Real.tanh (K d) + 1 / Real.tanh (K d)) * (sv σ z * sv σ (rf d s z)) - 1 else 1 else 1) * …) ∈ G.subsemiringClosure
  have r := rfv d s h z; by_cases q : Cr d s z
  --> r : (Op d s z → ¬Op d s (rf d s z)) ∧ (¬Op d s z → ¬Op d s (rf d s z) → rf d s z = z);  q : Cr d s z
  · have o : Op d s z := by grind
    have t : 0 < (K d).tanh := by rw [Real.tanh_eq_sinh_div_cosh]; /-> ⊢ 0 < Real.sinh (K d) / Real.cosh (K d) -/ positivity
    have g (c) (h : 0 < c) (x y : ℝ → ℝ) : _ ∈ G.subsemiringClosure := AddSubmonoid.subset_closure ⟨fun a u => √((-K d).exp*(K d).cosh*c)*(if z ∈ A a then x else y) (u (rf d s z)), rfl⟩
    --> g : ∀ (c : ℝ), 0 < c → ∀ (x y : ℝ → ℝ), ((fun F a b σ => F a (fo (sv σ) d s) * F b (fo (sv σ ∘ rf d s) d s)) fun a u => √(Real.exp (-K d) * Real.cosh (K d) * c) * (if z ∈ A a then x else y) (u (rf d s z))) ∈ G.subsemiringClosure
    convert add_mem (g 1 one_pos ((K d).tanh*·) 1) (g _ t (fun _ => 1/(K d).tanh) id) using 1; ext a b σ
    --> a b : ι;  σ : To m → Bool
    --> ⊢ … = (((fun F a b σ => F a (fo (sv σ) d s) * F b (fo (sv σ ∘ rf d s) d s)) fun a u => √(Real.exp (-K d) * Real.cosh (K d) * 1) * (if z ∈ A a then fun x => Real.tanh (K d) * x else 1) (u (rf d s z))) + (fun F a b σ => F a (fo (sv σ) d s) * F b (fo (sv σ ∘ rf d s) d s)) fun a u => √(Real.exp (-K d) * Real.cosh (K d) * Real.tanh (K d)) * (if z ∈ A a then fun x => 1 / Real.tanh (K d) else id) (u (rf d s z))) a b σ
    simp only [Pi.add_apply, Pi.sub_apply, fo, eq_true o, eq_true q, r.1 o, if_true, if_false, comp, rf2, mul_mul_mul_comm √_]
    have x := sv2 σ z; have y := sv2 σ (rf d s z); generalize sv σ z = X at x; generalize sv σ (rf d s z) = Y at y; clear * - x y t
    --> X : ℝ;  x : X * X = 1;  Y : ℝ;  y : Y * Y = 1
    --> ⊢ (((if z ∈ A a then X else 1) * if z ∈ A b then Y else 1) * if z ∈ A a then if z ∈ A b ∧ True then … * (X * Y) - 1 else 1 else 1) * Real.exp (-K d * (X - Y) * (X - Y) / 2) = … * √(Real.exp (-K d) * Real.cosh (K d) * 1) * (… Y * (if z ∈ A b then fun x => Real.tanh (K d) * x else 1) X) + … * √(Real.exp (-K d) * Real.cosh (K d) * Real.tanh (K d)) * (… Y * (if z ∈ A b then fun x => 1 / Real.tanh (K d) else id) X)
    rw [Real.mul_self_sqrt (by positivity), Real.mul_self_sqrt (by positivity), show -K d*(X-Y)*(X-Y)/2 = -K d+K d*(X*Y) by grind, Real.exp_add, exs _ (by grind)]
    --> ⊢ … * (Real.exp (-K d) * (Real.cosh (K d) * (1 + Real.tanh (K d) * (X * Y)))) = Real.exp (-K d) * Real.cosh (K d) * 1 * … + Real.exp (-K d) * Real.cosh (K d) * Real.tanh (K d) * …
    by_cases z ∈ A a <;> by_cases z ∈ A b <;> simp [*] <;> field_simp <;> grobner
  --> r : (Op d s z → ¬Op d s (rf d s z)) ∧ (¬Op d s z → ¬Op d s (rf d s z) → rf d s z = z);  q : ¬Cr d s z
  refine AddSubmonoid.subset_closure ⟨fun a u => if z ∈ A a then u z else 1, ?_⟩; ext a b σ; have x := hA a z; have y := hA b z
  --> a b : ι;  σ : To m → Bool;  x : z ∈ A a → Op d s z → Cr d s z;  y : z ∈ A b → Op d s z → Cr d s z
  --> ⊢ (fun F a b σ => F a (fo (sv σ) d s) * F b (fo (sv σ ∘ rf d s) d s)) (fun a u => if z ∈ A a then u z else 1) a b σ = …
  simp only [if_neg q, zero_mul, zero_div, Real.exp_zero, fo, comp]; clear * - x y q; /-> ⊢ ((if z ∈ A a then if Op d s z then sv σ (rf d s z) else sv σ z else 1) * if z ∈ A b then if Op d s z then sv σ (rf d s (rf d s z)) else sv σ (rf d s z) else 1) = … * 1 -/ grind
def GG (x : To m) := Ex K fun u => u 0*u x
lemma GGe (x y : To m) : Ex K (fun u => u x*u y) = GG K (y-x) := by
  simpa [GG] using Iso.ex K ⟨1, x, by simp, rfl⟩ fun u => u 0*u (y-x)
lemma GGn (x : To m) : GG K (-x) = GG K x := by rw [← zero_sub, ← GGe]; /-> ⊢ (Ex K fun u => u x * u 0) = GG K x -/ simp [GG, mul_comm]
def ka (m i) := (K i).tanh+1/(K i).tanh-2*GG K (@ei m i)
def QQ := ED (fun i => ka K m i*w i^2) u v-Ex K fun σ => ED w u σ*ED w v σ
lemma QE : Ex K (fun σ => (∑ x, u x*σ x)*∑ x, v x*σ x) = ∑ x, ∑ y, u x*v y*GG K (y-x) := by simp only [sum_mul_sum, mul_mul_mul_comm (u _) _ (v _), Exs, Exm, GGe]
lemma Qr (hK : 0 < K d) (k : ∀ x, ¬Op d 1 x → v x = 0) : QQ w K (v∘rf d 1) v ≤ 0 := by
  have g (w x) := @geo m w v d 1 (by simp) k x; set a := La w (v∘rf d 1) with ha
  --> g : ∀ (w : Fin 3 → ℝ) (x : To m), Op d 1 x → La w (v ∘ rf d 1) x = if Cr d 1 x then -w d * v x else 0
  have := rp K d 1 (by simp) hK univ a (fun x => if a x = 0 then ∅ else {x}) (by intro x z; have := g w z; clear g k; /-> x z : To m;  this : Op d 1 z → La w (v ∘ rf d 1) z = if Cr d 1 z then -w d * v z else 0  ⊢ (z ∈ if a x = 0 then ∅ else {x}) → Op d 1 z → Cr d 1 z -/ grind)
  --> this : 0 ≤ ∑ a_1, ∑ b, a a_1 * a b * Ex K (Kn K d 1 (if a a_1 = 0 then ∅ else {a_1}) (if a b = 0 then ∅ else {b}))
  have e (σ) : ED w v σ = ∑ x, a x*σ (rf d 1 x) := by rw [← (rfi d 1).ed, EL]; /-> ⊢ ∑ x, La w (v ∘ rf d 1) x * (σ ∘ rf d 1) x = ∑ x, a x * σ (rf d 1 x) -/ rfl
  rw [QQ, ← neg_nonneg, neg_sub]; simp only [e]; simp only [EL, ← ha, sum_mul_sum, mul_mul_mul_comm (a _) _ (a _), Exs, Exm, ← sum_sub_distrib]
  --> ⊢ 0 ≤ ∑ x, ((∑ x_1, a x * a x_1 * Ex K fun x_2 => x_2 x * x_2 (rf d 1 x_1)) - La (fun i => ka K m i * w i ^ 2) (v ∘ rf d 1) x * v x)
  refine this.trans_eq (sum_congr rfl fun x _ => ?_); clear this e
  --> x : To m;  x✝ : x ∈ univ
  --> ⊢ ∑ b, a x * a b * Ex K (Kn K d 1 (if a x = 0 then ∅ else {x}) (if a b = 0 then ∅ else {b})) = … - …
  rw [eq_sub_iff_add_eq, ← eq_sub_iff_add_eq', eq_comm, ← sum_sub_distrib, Fintype.sum_eq_single x fun y n => by unfold Kn; /-> y : To m;  n : y ≠ x  ⊢ ((a x * a y * Ex K fun x_1 => x_1 x * x_1 (rf d 1 y)) - a x * a y * Ex K fun u => ((∏ z ∈ if a x = 0 then ∅ else {x}, u z) * ∏ z ∈ if a y = 0 then ∅ else {y}, u (rf d 1 z)) * ∏ z ∈ if a x = 0 then ∅ else {x}, if (z ∈ if a y = 0 then ∅ else {y}) ∧ Op d 1 z then (Real.tanh (K d) + 1 / Real.tanh (K d)) * (u z * u (rf d 1 z)) - 1 else 1) = 0 -/ by_cases p : a x = 0 <;> by_cases q : a y = 0 <;> simp [p, q, n.symm]]
  --> ⊢ (a x * a x * Ex K fun x_1 => x_1 x * x_1 (rf d 1 x)) - a x * a x * Ex K (Kn K d 1 (if a x = 0 then ∅ else {x}) (if a x = 0 then ∅ else {x})) = …
  unfold Kn; by_cases o : Op d 1 x; swap; /-> o : ¬Op d 1 x  ⊢ (… - a x * a x * Ex K fun u => ((∏ z ∈ if a x = 0 then ∅ else {x}, u z) * ∏ z ∈ if a x = 0 then ∅ else {x}, u (rf d 1 z)) * ∏ z ∈ if a x = 0 then ∅ else {x}, if (z ∈ if a x = 0 then ∅ else {x}) ∧ Op d 1 z then (Real.tanh (K d) + 1 / Real.tanh (K d)) * (u z * u (rf d 1 z)) - 1 else 1) = … -/ by_cases p : a x = 0 <;> simp only [p, if_false, prod_singleton, o] <;> simp [k x o]
  --> o : Op d 1 x
  --> ⊢ (… - a x * a x * Ex K fun u => ((∏ z ∈ if a x = 0 then ∅ else {x}, u z) * ∏ z ∈ if a x = 0 then ∅ else {x}, u (rf d 1 z)) * ∏ z ∈ if a x = 0 then ∅ else {x}, if (z ∈ if a x = 0 then ∅ else {x}) ∧ Op d 1 z then (Real.tanh (K d) + 1 / Real.tanh (K d)) * (u z * u (rf d 1 z)) - 1 else 1) = …
  have b := g w x o; rw [← ha] at b; rw [g _ _ o]; clear g k; by_cases p : a x = 0; /-> b : a x = if Cr d 1 x then -w d * v x else 0;  p : a x = 0  ⊢ … = (if Cr d 1 x then -(ka K m d * w d ^ 2) * v x else 0) * v x -/ grind
  --> b : a x = if Cr d 1 x then -w d * v x else 0;  p : ¬a x = 0
  --> ⊢ … = (if Cr d 1 x then -(ka K m d * w d ^ 2) * v x else 0) * v x
  have q : Cr d 1 x := by grind
  simp only [p, if_false, prod_singleton, eq_true o, eq_true q, mem_singleton, and_self, if_true] at b ⊢
  --> b : a x = -w d * v x
  --> ⊢ (… - a x * a x * Ex K fun u => u x * u (rf d 1 x) * (… * (u x * u (rf d 1 x)) - 1)) = -(ka K m d * w d ^ 2) * v x * v x
  rw [Exc K (f:=fun u => _*(_-1)) (g:=fun u => (K d).tanh+1/(K d).tanh-u x*u (rf d 1 x)) fun u h => by have := h x; have := h (rf d 1 x); grobner, Exd, Ex1, GGe, b, ka]
  --> ⊢ -w d * v x * (-w d * v x) * GG K (rf d 1 x - x) - -w d * v x * (-w d * v x) * (Real.tanh (K d) + 1 / Real.tanh (K d) - GG K (rf d 1 x - x)) = -((Real.tanh (K d) + 1 / Real.tanh (K d) - 2 * GG K (ei d)) * w d ^ 2) * v x * v x
  have : rf d 1 x-x = -ei d ∨ rf d 1 x-x = ei d := by
    have z := ZMod.natCast_self (2*m+4); have y := (x d).natCast_zmod_val
    --> z : ↑(2 * m + 4) = 0;  y : ↑(x d).val = x d
    refine q.2.imp ?_ ?_ <;> intro h <;> rw [h] at y <;> ext i <;> by_cases e : i = d <;> simp [rf, e, ← y]; push_cast at z; /-> y : ↑(m + 1) = x d;  h : (x d).val = m + 1;  i : Fin 3;  e : i = d;  z : 2 * ↑m + 4 = 0  ⊢ -1 - (↑m + 1) - (↑m + 1) = 1 -/ linear_combination -z
  rcases this with h|h <;> simp only [h, GGn] <;> ring
lemma Qp (hK : ∀ d, 0 < K d) : 0 ≤ QQ w K u u := by
  let n (u : Fn m) (x y) : ℝ := if u x = u y then 0 else 1
  obtain ⟨g, H⟩ := Finite.exists_min fun g => toLex (QQ w K (u∘g) (u∘g), ∑ i, ∑ x, n (u∘g) (x+ei i) x)
  --> g : To m → To m
  --> H : ∀ (x : To m → To m), toLex (QQ w K (u ∘ g) (u ∘ g), ∑ i, ∑ x, n (u ∘ g) (x + ei i) x) ≤ toLex (QQ w K (u ∘ x) (u ∘ x), ∑ i, ∑ x_1, n (u ∘ x) (x_1 + ei i) x_1)
  simp only [Prod.Lex.toLex_le_toLex'] at H; refine le_trans ?_ (H id).1
  --> H : ∀ (x : To m → To m), QQ w K (u ∘ g) (u ∘ g) ≤ QQ w K (u ∘ x) (u ∘ x) ∧ (QQ w K (u ∘ g) (u ∘ g) = QQ w K (u ∘ x) (u ∘ x) → ∑ i, ∑ x, n (u ∘ g) (x + ei i) x ≤ …)
  --> ⊢ 0 ≤ QQ w K (u ∘ g) (u ∘ g)
  suffices ∀ d x, u (g (x+ei d)) = u (g x) by simp [QQ, ED, this]
  intro d x; by_contra c
  --> d : Fin 3;  x : To m;  c : ¬u (g (x + ei d)) = u (g x)  ⊢ False
  have I {g} (h : Iso g) (u v : Fn m) : QQ w K (u∘g) (v∘g) = QQ w K u v := by rw [QQ, ← h.ex]; /-> ⊢ (ED (fun i => ka K m i * w i ^ 2) (u ∘ g) (v ∘ g) - Ex K fun u_1 => ED w (u ∘ g) (u_1 ∘ g) * ED w (v ∘ g) (u_1 ∘ g)) = QQ w K u v -/ simp only [h.ed, QQ]
  have J {g} (h : Iso g) (u) : ∑ i, ∑ x, n (u∘g) (x+ei i) x = ∑ i, ∑ x, n u (x+ei i) x := sum_congr rfl fun i _ => h.sum (n u) (by simp [n, eq_comm]) i
  have i : Iso (fun y => -1*y+x) := ⟨_, _, by simp, rfl⟩
  rw [← I i, ← J i] at H; set f := g∘fun y => -1*y+x; set v := (u∘g)∘fun y => -1*y+x
  have A (f : To m → To m) := H fun x => if Op d 1 x then f (rf d 1 x) else f x
  --> A : ∀ (f : To m → To m), QQ w K v v ≤ QQ w K (u ∘ fun x => if Op d 1 x then f (rf d 1 x) else f x) (u ∘ fun x => if Op d 1 x then f (rf d 1 x) else f x) ∧ (QQ w K v v = QQ w K (u ∘ fun x => if Op d 1 x then f (rf d 1 x) else f x) (u ∘ fun x => if Op d 1 x then f (rf d 1 x) else f x) → ∑ i, ∑ x, n v (x + ei i) x ≤ ∑ i, ∑ x, n (u ∘ fun x => if Op d 1 x then f (rf d 1 x) else f x) (x + ei i) x)
  simp only [show ∀ f : To m → To m, (u∘fun x => if Op d 1 x then f (rf d 1 x) else f x) = fo (u∘f) d 1 from fun f => funext fun x => apply_ite u ..] at A
  --> A : ∀ (f : To m → To m), QQ w K v v ≤ QQ w K (fo (u ∘ f) d 1) (fo (u ∘ f) d 1) ∧ (QQ w K v v = QQ w K (fo (u ∘ f) d 1) (fo (u ∘ f) d 1) → ∑ i, ∑ x, n v (x + ei i) x ≤ ∑ x, ∑ x_1, n (fo (u ∘ f) d 1) (x_1 + ei x) x_1)
  have a := A f; have b := A (f∘rf d 1); rw [← comp_assoc] at b; rw [show u∘f = v from rfl] at a b
  --> a : QQ w K v v ≤ QQ w K (fo v d 1) (fo v d 1) ∧ (QQ w K v v = QQ w K (fo v d 1) (fo v d 1) → ∑ i, ∑ x, n v (x + ei i) x ≤ ∑ x, ∑ x_1, n (fo v d 1) (x_1 + ei x) x_1)
  --> b : QQ w K v v ≤ QQ w K (fo (v ∘ rf d 1) d 1) (fo (v ∘ rf d 1) d 1) ∧ (QQ w K v v = QQ w K (fo (v ∘ rf d 1) d 1) (fo (v ∘ rf d 1) d 1) → ∑ i, ∑ x, n v (x + ei i) x ≤ ∑ x, ∑ x_1, n (fo (v ∘ rf d 1) d 1) (x_1 + ei x) x_1)
  have e := fold v d 1 (by simp) (QQ w K) (fun u v z => by
    --> c : ¬u✝ (g (x + ei d)) = u✝ (g x)
    --> H : ∀ (x : To m → To m), QQ w K v✝ v✝ ≤ QQ w K (u✝ ∘ x) (u✝ ∘ x) ∧ (QQ w K v✝ v✝ = QQ w K (u✝ ∘ x) (u✝ ∘ x) → ∑ i, ∑ x, n v✝ (x + ei i) x ≤ ∑ i, ∑ x_1, n (u✝ ∘ x) (x_1 + ei i) x_1)
    --> A : ∀ (f : To m → To m), QQ w K v✝ v✝ ≤ QQ w K (fo (u✝ ∘ f) d 1) (fo (u✝ ∘ f) d 1) ∧ (QQ w K v✝ v✝ = QQ w K (fo (u✝ ∘ f) d 1) (fo (u✝ ∘ f) d 1) → ∑ i, ∑ x, n v✝ (x + ei i) x ≤ ∑ x, ∑ x_1, n (fo (u✝ ∘ f) d 1) (x_1 + ei x) x_1)
    --> a : QQ w K v✝ v✝ ≤ QQ w K (fo v✝ d 1) (fo v✝ d 1) ∧ (QQ w K v✝ v✝ = QQ w K (fo v✝ d 1) (fo v✝ d 1) → ∑ i, ∑ x, n v✝ (x + ei i) x ≤ ∑ x, ∑ x_1, n (fo v✝ d 1) (x_1 + ei x) x_1)
    --> b : QQ w K v✝ v✝ ≤ QQ w K (fo (v✝ ∘ rf d 1) d 1) (fo (v✝ ∘ rf d 1) d 1) ∧ (QQ w K v✝ v✝ = QQ w K (fo (v✝ ∘ rf d 1) d 1) (fo (v✝ ∘ rf d 1) d 1) → ∑ i, ∑ x, n v✝ (x + ei i) x ≤ ∑ x, ∑ x_1, n (fo (v✝ ∘ rf d 1) d 1) (x_1 + ei x) x_1)
    --> v z : Fn m  ⊢ QQ w K (u + v) z = QQ w K u z + QQ w K v z
    have this (w z) : ED w (u+v) z = ED w u z- -1*ED w v z := by simp only [ED, mul_sum, ← sum_sub_distrib, Pi.add_apply]; congr! 2; /-> a✝¹ : x✝¹ ∈ univ;  a✝ : x✝ ∈ univ  ⊢ w x✝¹ * ((u (x✝ + ei x✝¹) + v (x✝ + ei x✝¹) - (u x✝ + v x✝)) * (z (x✝ + ei x✝¹) - z x✝)) = w x✝¹ * ((u (x✝ + ei x✝¹) - u x✝) * (z (x✝ + ei x✝¹) - z x✝)) - -1 * (w x✝¹ * ((v (x✝ + ei x✝¹) - v x✝) * (z (x✝ + ei x✝¹) - z x✝))) -/ ring
    simp only [QQ, this, sub_mul, mul_assoc, Exd, Exm]; ring) (by simp [QQ, ED, mul_comm]) (I (rfi d 1))
  --> e : QQ w K (fo (v ∘ rf d 1) d 1) (fo (v ∘ rf d 1) d 1) + QQ w K (fo v d 1) (fo v d 1) = 2 * QQ w K v v + 2 * QQ w K ((v - fo v d 1) ∘ rf d 1) (v - fo v d 1)
  have q := Qr w K (v-fo v d 1) d (hK d) fun x o => sub_eq_zero.2 (if_neg o).symm
  --> q : QQ w K ((v - fo v d 1) ∘ rf d 1) (v - fo v d 1) ≤ 0
  refine (add_le_add (a.2 (by linarith [a.1, b.1])) ((J (rfi d 1) v).trans_le (b.2 (by linarith [a.1, b.1])))).not_gt ?_
  --> ⊢ ∑ x, ∑ x_1, n (fo v d 1) (x_1 + ei x) x_1 + ∑ x, ∑ x_1, n (fo (v ∘ rf d 1) d 1) (x_1 + ei x) x_1 < ∑ i, ∑ x, n v (x + ei i) x + ∑ i, ∑ x, n (v ∘ rf d 1) (x + ei i) x
  simp only [← sum_add_distrib, ← Fintype.sum_prod_type']; clear * - c
  --> ⊢ ∑ x, (n (fo v d 1) (x.2 + ei x.1) x.2 + n (fo (v ∘ rf d 1) d 1) (x.2 + ei x.1) x.2) < ∑ x, (n v (x.2 + ei x.1) x.2 + n (v ∘ rf d 1) (x.2 + ei x.1) x.2)
  have r (x : To m) : Op d 1 (rf d 1 x) ↔ ¬Op d 1 x := by
    have a := vad 1 (-1-x d) (by simp); rw [show -1-x d+(1:ℕ) = -x d by simp; ring, ZMod.neg_val] at a; have := (x d).val_lt
    --> a : (-1 - x d).val < 2 * m + 4 ∧ (if x d = 0 then 0 else 2 * m + 4 - (x d).val) < 2 * m + 4 ∧ (((-1 - x d).val + 1 = if x d = 0 then 0 else 2 * m + 4 - (x d).val) ∨ (-1 - x d).val + 1 = (if x d = 0 then 0 else 2 * m + 4 - (x d).val) + (2 * m + 4))
    --> this : (x d).val < 2 * m + 4
    simp only [← ZMod.val_eq_zero] at a; simp [Op, rf]; /-> a : (-1 - x d).val < 2 * m + 4 ∧ (if (x d).val = 0 then 0 else 2 * m + 4 - (x d).val) < 2 * m + 4 ∧ (((-1 - x d).val + 1 = if (x d).val = 0 then 0 else 2 * m + 4 - (x d).val) ∨ (-1 - x d).val + 1 = (if (x d).val = 0 then 0 else 2 * m + 4 - (x d).val) + (2 * m + 4))  ⊢ 2 * (-1 - x d).val < 2 * m + 3 ↔ 2 * m + 3 ≤ 2 * (x d).val -/ grind
  have k (i) (x : To m) (h : ¬(Op d 1 (x+ei i) ↔ Op d 1 x)) : rf d 1 x = x+ei i := by
    by_cases e : i = d <;> simp [Op, e] at h; have a := vad 1 (x d) (by simp); simp at a
    --> e : i = d;  h : ¬(2 * (x d + 1).val < 2 * m + 3 ↔ 2 * (x d).val < 2 * m + 3)
    --> a : (x d).val < 2 * m + 4 ∧ (x d + 1).val < 2 * m + 4 ∧ ((x d).val + 1 = (x d + 1).val ∨ (x d).val + 1 = (x d + 1).val + (2 * m + 4))
    have : (((x d).val*2+2 : ℕ) : ZMod (2*m+4)) = 0 := (ZMod.natCast_eq_zero_iff ..).2 (by by_cases (x d).val = m+1 <;> [use 1; use 2] <;> omega)
    ext j; by_cases f : j = d <;> simp [rf, e, f] at this ⊢; /-> j : Fin 3;  f : j = d;  this : x d * 2 + 2 = 0  ⊢ -1 - x d = x d + 1 -/ linear_combination -this
  refine sum_lt_sum (fun ⟨i, x⟩ _ => ?_) ⟨(d, -ei d), by simp, ?_⟩
  --> c : ¬u (g (x✝² + ei d)) = u (g x✝²);  x✝¹ : Fin 3 × To m;  i : Fin 3;  x✝ : (i, x) ∈ univ
  --> ⊢ n (fo v d 1) ((i, x).2 + ei (i, x).1) (i, x).2 + n (fo (v ∘ rf d 1) d 1) ((i, x).2 + ei (i, x).1) (i, x).2 ≤ n v ((i, x).2 + ei (i, x).1) (i, x).2 + n (v ∘ rf d 1) ((i, x).2 + ei (i, x).1) (i, x).2
  · have := k i x; have := rf2 d 1 x; clear c r k; clear_value v; simp only [n, fo, comp, rf2]; grind (splits:=40)
  --> ⊢ n (fo v d 1) ((d, -ei d).2 + ei (d, -ei d).1) (d, -ei d).2 + n (fo (v ∘ rf d 1) d 1) ((d, -ei d).2 + ei (d, -ei d).1) (d, -ei d).2 < n v ((d, -ei d).2 + ei (d, -ei d).1) (d, -ei d).2 + n (v ∘ rf d 1) ((d, -ei d).2 + ei (d, -ei d).1) (d, -ei d).2
  have z : rf d 1 0 = -@ei m d := by ext i; /-> i : Fin 3  ⊢ rf d 1 0 i = (-ei d) i -/ by_cases e : i = d <;> simp [rf, e]
  have o : Op d 1 (0 : To m) := by simp [Op]
  simp only [neg_add_cancel]; simp only [n, fo, ← z, r, eq_true o, comp, rf2]; /-> ⊢ ((if (if True then v (rf d 1 0) else v 0) = if ¬True then v 0 else v (rf d 1 0) then 0 else 1) + if (if True then v 0 else v (rf d 1 0)) = if ¬True then v (rf d 1 0) else v 0 then 0 else 1) < (if v 0 = v (rf d 1 0) then 0 else 1) + if v (rf d 1 0) = v 0 then 0 else 1 -/ simp [z, v, add_comm _ x, c, Ne.symm c]
def ca (m) (x : Site) : To m := fun i => x i
@[simp] lemma caa (x y) : ca m (x+y) = ca m x+ca m y := by ext; /-> x✝ : Fin 3  ⊢ ca m (x + y) x✝ = (ca m x + ca m y) x✝ -/ simp [ca]
@[simp] lemma cas (x y) : ca m (x-y) = ca m x-ca m y := by ext; /-> x✝ : Fin 3  ⊢ ca m (x - y) x✝ = (ca m x - ca m y) x✝ -/ simp [ca]
@[simp] lemma cae (i) : ca m (ee i) = ei i := by ext; /-> ⊢ ca m (ee i) x✝ = ei i x✝ -/ simp [ca, Pi.single_apply]
def lf (x : To m) : Site := fun i => (x i).valMinAbs
@[simp] lemma cal (x) : ca m (lf x) = x := by ext; /-> x✝ : Fin 3  ⊢ ca m (lf x) x✝ = x x✝ -/ simp [ca, lf]
lemma lca {x : Site} (h : ∀ i, |x i| ≤ m) : lf (ca m x) = x := funext fun i => (ZMod.valMinAbs_spec ..).2 ⟨rfl, by grind [h i]⟩
lemma far {β n} (c : ℝ) (hc : c*c = 1) (hb : 0 ≤ β) (h : n+2 ≤ m) {y : To m} (hy : lf y ∉ bx n) : c*GG (β*coupling ·) y ≤ magnetisation β n := by
  set K := (β*coupling ·); let F (u : Fn m) := (c*(u 0*u y)-magnetisation β n)*wt K u
  --> ⊢ c * GG K y ≤ magnetisation β n
  suffices ∑ S ∈ (bx n).powerset, ∑ σ, F (sv σ) ≤ 0 by
    --> this : ∑ S ∈ (bx n).powerset, ∑ σ, F (sv σ) ≤ 0
    rw [sum_const, nsmul_nonpos_iff (by simp)] at this; rw [GG, ← Exm, Ex, div_le_iff₀ (by unfold wt; positivity)]; /-> this : ∑ σ, F (sv σ) ≤ 0  ⊢ ∑ σ, c * (sv σ 0 * sv σ y) * wt K (sv σ) ≤ magnetisation β n * ∑ σ, wt K (sv σ) -/ simpa [F, sub_mul, mul_sum] using this
  rw [sum_congr rfl fun S _ => Fintype.sum_bijective (fun σ x => σ x ^^ lf x ∈ S) (Involutive.bijective (by simp [Involutive])) (F <| sv ·) (fun σ => F fun x => sv σ x*spin S (lf x)) fun σ => congrArg F (by ext x; show sv σ x = sv (fun x => σ x ^^ lf x ∈ S) x*spin S (lf x); grind [sv, spin]), sum_comm]
  --> ⊢ (∑ y, ∑ x ∈ (bx n).powerset, F fun x_1 => sv y x_1 * spin x (lf x_1)) ≤ 0
  refine sum_nonpos fun σ _ => ?_; have U := sv2 σ; generalize sv σ = u at U
  --> σ : To m → Bool;  x✝ : σ ∈ univ;  u : Fn m;  U : ∀ (x : To m), u x * u x = 1
  --> ⊢ (∑ x ∈ (bx n).powerset, F fun x_1 => u x_1 * spin x (lf x_1)) ≤ 0
  let s (e : Site × Fin 3) := u (ca m e.1)*u (ca m e.1+ei e.2)
  have s2 (e) : s e*s e = 1 := by simp only [s]; /-> ⊢ u (ca m e.1) * u (ca m e.1 + ei e.2) * (u (ca m e.1) * u (ca m e.1 + ei e.2)) = 1 -/ rw [mul_mul_mul_comm, U, U, mul_one]
  have W : ∀ S ∈ (bx n).powerset, wt K (fun x => u x*spin S (lf x)) = (∑ e ∈ bx (n+1) ×ˢ univ, β*coupling e.2*(s e*bd e S)).exp*(-ED K u u/2-∑ e ∈ bx (n+1) ×ˢ univ, K e.2*s e).exp := by
    intro S hS; rw [wt, ← Real.exp_add, add_sub_left_comm, ← sum_sub_distrib]; congr 1
    --> S : Finset Site;  hS : S ∈ (bx n).powerset
    --> ⊢ (-ED K (fun x => u x * spin S (lf x)) fun x => u x * spin S (lf x)) / 2 = -ED K u u / 2 + ∑ x ∈ bx (n + 1) ×ˢ univ, (β * coupling x.2 * (s x * bd x S) - K x.2 * s x)
    have l {x} (k : x ∈ bx (n+1)) : lf (ca m x) = x ∧ ∀ i, lf (ca m x+ei i) = x+ee i := by
      simp only [← cae, ← caa]; rw [mbox] at k; clear * - h k; /-> k : ∀ (i : Fin 3), -↑(n + 1) ≤ x i ∧ x i ≤ ↑(n + 1)  ⊢ lf (ca m x) = x ∧ ∀ (i : Fin 3), lf (ca m (x + ee i)) = x + ee i -/ exact ⟨lca (by grind), fun i => lca (by simp; /-> i : Fin 3  ⊢ ∀ (i_1 : Fin 3), |x i_1 + ee i i_1| ≤ ↑m -/ grind)⟩
    rw [sum_of_injOn (t:=univ) (g:=fun e : _×_ => K e.1*u e.2*u (e.2+ei e.1)*(spin S (lf e.2)*spin S (lf (e.2+ei e.1))-1)) (fun e : _×_ => (e.2, ca m e.1)) (fun a p b q e => by simp at p q e; have := (l p).1; have := (l q).1; grind) (by simp)]
    --> ⊢ … = -ED K u u / 2 + ∑ j, K j.1 * u j.2 * u (j.2 + ei j.1) * (spin S (lf j.2) * spin S (lf (j.2 + ei j.1)) - 1)
    · simp only [Fintype.sum_prod_type, ED, ← sum_neg_distrib, sum_div, ← sum_add_distrib]; congr! 2; unfold spin; split_ifs <;> ring
    --> ⊢ ∀ i ∈ univ, i ∉ (fun e => (e.2, ca m e.1)) '' ↑(bx (n + 1) ×ˢ univ) → K i.1 * u i.2 * u (i.2 + ei i.1) * (spin S (lf i.2) * spin S (lf (i.2 + ei i.1)) - 1) = 0
    · rintro ⟨i, x⟩ - k; simp at k hS; rw [spin, spin, if_neg, if_neg]; /-> i : Fin 3;  x : To m;  k : ∀ x_1 ∈ bx (n + 1), ¬ca m x_1 = x;  hS : S ⊆ bx n  ⊢ K (i, x).1 * u (i, x).2 * u ((i, x).2 + ei (i, x).1) * (1 * 1 - 1) = 0 -/ simp
      --> i : Fin 3;  x : To m;  k : ∀ x_1 ∈ bx (n + 1), ¬ca m x_1 = x;  hS : S ⊆ bx n
      --> ⊢ lf ((i, x).2 + ei (i, x).1) ∉ S
      all_goals intro p; replace p := mbox.1 (hS p)
      --> p : ∀ (i_1 : Fin 3), -↑n ≤ lf ((i, x).2 + ei (i, x).1) i_1 ∧ lf ((i, x).2 + ei (i, x).1) i_1 ≤ ↑n
      --> ⊢ False
      exacts [k (lf (x+ei i)-ee i) (by clear * - p; simp [mbox]; grind) (by simp), k (lf x) (by clear * - p; simp [mbox]; grind) (by simp)]
    --> ⊢ ∀ i ∈ bx (n + 1) ×ˢ univ, β * coupling i.2 * (s i * bd i S) - K i.2 * s i = K (i.2, ca m i.1).1 * u (i.2, ca m i.1).2 * u ((i.2, ca m i.1).2 + ei (i.2, ca m i.1).1) * (spin S (lf (i.2, ca m i.1).2) * spin S (lf ((i.2, ca m i.1).2 + ei (i.2, ca m i.1).1)) - 1)
    intro e p; simp [l (mem_product.1 p).1, s, bd, sp, K]; /-> e : Site × Fin 3;  p : e ∈ bx (n + 1) ×ˢ univ  ⊢ β * coupling e.2 * (u (ca m e.1) * u (ca m e.1 + ei e.2) * (spin S e.1 * spin S (e.1 + ee e.2))) - β * coupling e.2 * (u (ca m e.1) * u (ca m e.1 + ei e.2)) = β * coupling e.2 * u (ca m e.1) * u (ca m e.1 + ei e.2) * (spin S e.1 * spin S (e.1 + ee e.2) - 1) -/ ring
  rw [sum_congr rfl fun S p => by simp only [F]; rw [W S p, show spin S (lf y) = 1 from if_neg (hy <| mem_powerset.1 p ·), show lf (0 : To m) = 0 by ext; simp [lf], ← mul_assoc _ (Real.exp _)], ← sum_mul, Zexp _ _ _ _ s2]
  --> ⊢ ((∏ e ∈ bx (n + 1) ×ˢ univ, Real.cosh (β * coupling e.2)) * Zb n (fun e => Real.tanh (β * coupling e.2) * s e) fun i => c * (u 0 * spin i 0 * (u y * 1)) - magnetisation β n) * Real.exp (-ED K u u / 2 - ∑ e ∈ bx (n + 1) ×ˢ univ, K e.2 * s e) ≤ 0
  refine mul_nonpos_of_nonpos_of_nonneg (mul_nonpos_of_nonneg_of_nonpos (by positivity) ?_) (by positivity)
  --> ⊢ (Zb n (fun e => Real.tanh (β * coupling e.2) * s e) fun i => c * (u 0 * spin i 0 * (u y * 1)) - magnetisation β n) ≤ 0
  have T (e) : |(K e.2).tanh*s e| ≤ (K e.2).tanh ∧ (K e.2).tanh < 1 := by
    rcases mul_self_eq_one_iff.1 (s2 e) with h|h <;> simp [h, abs_le, Real.tanh_lt_one, K, tpos (mul_nonneg hb (cpos _).le)]
  have := gin2 (bx n) (bx (n+1) ×ˢ univ) chb (c*u 0*u y) (by linear_combination c*c*(u y^2*U 0+U y)+hc) (chs 0) T
  --> this : c * u 0 * u y * Zs (bx n) (bx (n + 1) ×ˢ univ) bd (fun e => Real.tanh (K e.2) * s e) (sp 0) / Zs (bx n) (bx (n + 1) ×ˢ univ) bd (fun e => Real.tanh (K e.2) * s e) 1 ≤ Zs (bx n) (bx (n + 1) ×ˢ univ) bd (fun e => Real.tanh (K e.2)) (sp 0) / Zs (bx n) (bx (n + 1) ×ˢ univ) bd (fun e => Real.tanh (K e.2)) 1
  rw [div_le_iff₀ (Zpos _ _ chb fun e => (T e).1.trans_lt (T e).2), ← Zb, ← mage] at this
  --> this : c * u 0 * u y * Zb n (fun e => Real.tanh (K e.2) * s e) (sp 0) ≤ magnetisation β n * Zb n (fun e => Real.tanh (K e.2) * s e) 1
  simpa [Zb, sp, K, Zs, sub_mul, mul_sum, mul_right_comm _ _ (u y), ← mul_assoc] using this

end
end

section -- U.B


noncomputable section
open Finset Problem Numerics Filter
set_option maxHeartbeats 500000
attribute [local irreducible] NB N0
variable {m : ℕ} (K : Fin 3 → ℝ) (F : Fn m) (k x y : To m)
def cs := (ZMod.stdAddChar (k ⬝ᵥ x)).re
lemma dal : cs k (x+y) = 2*cs k x*cs k y-cs k (x-y) := by simp [cs, sub_eq_add_neg, AddChar.map_add_eq_mul, AddChar.map_neg_eq_conj]; /-> ⊢ (ZMod.stdAddChar (k ⬝ᵥ x)).re * (ZMod.stdAddChar (k ⬝ᵥ y)).re + -((ZMod.stdAddChar (k ⬝ᵥ x)).im * (ZMod.stdAddChar (k ⬝ᵥ y)).im) = 2 * (ZMod.stdAddChar (k ⬝ᵥ x)).re * (ZMod.stdAddChar (k ⬝ᵥ y)).re + (-((ZMod.stdAddChar (k ⬝ᵥ x)).im * (ZMod.stdAddChar (k ⬝ᵥ y)).im) + -((ZMod.stdAddChar (k ⬝ᵥ x)).re * (ZMod.stdAddChar (k ⬝ᵥ y)).re)) -/ ring
def cc (i) := (1+cs k (ei i))/2
lemma cc1 (i) : 0 ≤ cc k i ∧ cc k i ≤ 1 := by have : |cs k (ei i)| ≤ 1 := (Complex.abs_re_le_norm _).trans (by simp); grind [cc]
def av := (∑ k, F k*cs k x)/(2*m+4)^3
lemma av1 : av (fun _ => 1) x = if x = 0 then 1 else 0 := by
  have (f : Fin 3 → ZMod (2*m+4)) : ZMod.stdAddChar (∑ i, f i) = ∏ i, ZMod.stdAddChar (f i) := by simp [Fin.sum_univ_three, Fin.prod_univ_three, AddChar.map_add_eq_mul]
  simp only [av, cs, one_mul, ← Complex.re_sum, dotProduct, this]; rw [← Fintype.prod_sum fun i a => ZMod.stdAddChar (a*x i)]
  --> ⊢ (∏ i, ∑ j, ZMod.stdAddChar (j * x i)).re / (2 * ↑m + 4) ^ 3 = if x = 0 then 1 else 0
  simp only [AddChar.sum_mulShift _ (ZMod.isPrimitive_stdAddChar _), ← Nat.cast_prod, Complex.natCast_re, Fintype.prod_ite_zero]; field_simp; /-> ⊢ ↑(if ∀ (i : Fin 3), x i = 0 then ∏ i, Fintype.card (ZMod (2 * m + 4)) else 0) = (2 * ↑m + 4) ^ 3 * if x = 0 then 1 else 0 -/ simp [funext_iff]
lemma avs {ι} (I : Finset ι) (f : ι → Fn m) : av (∑ i ∈ I, f i ·) x = ∑ i ∈ I, av (f i) x := by simp only [av, sum_mul, ← sum_div]; /-> ⊢ (∑ x_1, ∑ i ∈ I, f i x_1 * cs x_1 x) / (2 * ↑m + 4) ^ 3 = (∑ i ∈ I, ∑ k, f i k * cs k x) / (2 * ↑m + 4) ^ 3 -/ rw [sum_comm]
lemma avm (c) : av (c*F ·) x = c*av F x := by simp only [av, mul_assoc, ← mul_sum, mul_div_assoc]
lemma ava (G : Fn m) : av (fun k => F k+G k) x = av F x+av G x ∧ av (fun k => F k-G k) x = av F x-av G x := by simp [av, add_mul, sum_add_distrib, add_div, sub_mul, sub_div]
lemma avc (i) : av (fun k => cc k i*F k) x = (2*av F x+av F (x+ei i)+av F (x-ei i))/4 := by
  simp only [av, mul_sum, sum_div, ← sum_add_distrib, dal, cc]; congr! 1; /-> a✝ : x✝ ∈ univ  ⊢ (1 + cs x✝ (ei i)) / 2 * F x✝ * cs x✝ x / (2 * ↑m + 4) ^ 3 = (2 * (F x✝ * cs x✝ x / (2 * ↑m + 4) ^ 3) + F x✝ * (2 * cs x✝ x * cs x✝ (ei i) - cs x✝ (x - ei i)) / (2 * ↑m + 4) ^ 3 + F x✝ * cs x✝ (x - ei i) / (2 * ↑m + 4) ^ 3) / 4 -/ ring
lemma ind (P : ℕ → ℕ → ℕ → Prop) (z : P 0 0 0) (h : ∀ a b c, P a b c → P (a+1) b c ∧ P a (b+1) c ∧ P a b (c+1)) (a b c) : P a b c := by
  induction a; induction b; induction c; /-> ⊢ P 0 0 0 -/ all_goals grind
def mn (a b c : ℕ) := cc k 0^a*cc k 1^b*cc k 2^c
lemma mns (a b c) : mn k (a+1) b c = cc k 0*mn k a b c ∧ mn k a (b+1) c = cc k 1*mn k a b c ∧ mn k a b (c+1) = cc k 2*mn k a b c := by unfold mn; /-> ⊢ cc k 0 ^ (a + 1) * cc k 1 ^ b * cc k 2 ^ c = cc k 0 * (cc k 0 ^ a * cc k 1 ^ b * cc k 2 ^ c) ∧ cc k 0 ^ a * cc k 1 ^ (b + 1) * cc k 2 ^ c = cc k 1 * (cc k 0 ^ a * cc k 1 ^ b * cc k 2 ^ c) ∧ cc k 0 ^ a * cc k 1 ^ b * cc k 2 ^ (c + 1) = cc k 2 * (cc k 0 ^ a * cc k 1 ^ b * cc k 2 ^ c) -/ and_intros <;> ring
lemma uus (n) (x : ℤ) : uu (n+1) x.natAbs = (2*uu n x.natAbs+uu n (x+1).natAbs+uu n (x-1).natAbs)/4 := by
  wlog h : 0 ≤ x; rw [← Int.natAbs_neg, this n (-x) (by omega), add_right_comm]; /-> this : ∀ (n : ℕ) (x : ℤ), 0 ≤ x → uu (n + 1) x.natAbs = (2 * uu n x.natAbs + uu n (x + 1).natAbs + uu n (x - 1).natAbs) / 4;  h : ¬0 ≤ x  ⊢ (2 * uu n (-x).natAbs + uu n (-x - 1).natAbs + uu n (-x + 1).natAbs) / 4 = (2 * uu n (-x).natAbs + uu n (x + 1).natAbs + uu n (x - 1).natAbs) / 4 -/ simp only [show (-x+1).natAbs = (x-1).natAbs ∧ (-x-1).natAbs = (x+1).natAbs by omega]
  --> h : 0 ≤ x
  lift x to ℕ using h; rcases x with _|x
  --> ⊢ uu (n + 1) (↑0).natAbs = (2 * uu n (↑0).natAbs + uu n (↑0 + 1).natAbs + uu n (↑0 - 1).natAbs) / 4
  · rcases n with _|n; /-> ⊢ uu (0 + 1) (↑0).natAbs = (2 * uu 0 (↑0).natAbs + uu 0 (↑0 + 1).natAbs + uu 0 (↑0 - 1).natAbs) / 4 -/ norm_num [uu]
    --> ⊢ uu (n + 1 + 1) (↑0).natAbs = (2 * uu (n + 1) (↑0).natAbs + uu (n + 1) (↑0 + 1).natAbs + uu (n + 1) (↑0 - 1).natAbs) / 4
    simp [uu, mul_add 2 (n+1), Nat.choose_succ_succ', Nat.choose_symm_of_eq_add (show 2*(n+1) = n+(n+2) by ring)]; /-> ⊢ (↑((2 * (n + 1)).choose (n + 2)) + ↑((2 * (n + 1)).choose (n + 1)) + (↑((2 * (n + 1)).choose (n + 1)) + ↑((2 * (n + 1)).choose (n + 1 + 1)))) / 4 ^ (n + 1 + 1) = (2 * (↑((2 * (n + 1)).choose (n + 1)) / 4 ^ (n + 1)) + ↑((2 * (n + 1)).choose (n + 1 + 1)) / 4 ^ (n + 1) + ↑((2 * (n + 1)).choose (n + 1 + 1)) / 4 ^ (n + 1)) / 4 -/ ring
  --> x : ℕ
  --> ⊢ uu (n + 1) (↑(x + 1)).natAbs = (2 * uu n (↑(x + 1)).natAbs + uu n (↑(x + 1) + 1).natAbs + uu n (↑(x + 1) - 1).natAbs) / 4
  simp; norm_cast; simp [uu, mul_add, ← add_assoc, add_right_comm n 1 x, Nat.choose_succ_succ']; /-> ⊢ (↑((2 * n).choose (n + x)) + ↑((2 * n).choose (n + x + 1)) + ↑((2 * n).choose (n + x + 1)) + ↑((2 * n).choose (n + x + 1 + 1))) / 4 ^ (n + 1) = (2 * (↑((2 * n).choose (n + x + 1)) / 4 ^ n) + ↑((2 * n).choose (n + x + 1 + 1)) / 4 ^ n + ↑((2 * n).choose (n + x)) / 4 ^ n) / 4 -/ ring
lemma uub (n x) : uu n x ≤ 1/√(n+1) := by
  have : (n.centralBinom/4^n:ℝ)^2 ≤ 1/(n+1) := by
    induction' n with n I; /-> ⊢ (↑(Nat.centralBinom 0) / 4 ^ 0) ^ 2 ≤ 1 / (↑0 + 1) -/ simp
    --> I : (↑n.centralBinom / 4 ^ n) ^ 2 ≤ 1 / (↑n + 1)
    --> ⊢ (↑(n + 1).centralBinom / 4 ^ (n + 1)) ^ 2 ≤ 1 / (↑(n + 1) + 1)
    rw [show ((n+1).centralBinom:ℝ) = 2*(2*n+1)*n.centralBinom/(n+1) by field_simp; norm_cast; /-> ⊢ (n + 1).centralBinom * (n + 1) = 2 * (2 * n + 1) * n.centralBinom -/ linarith [n.succ_mul_centralBinom_succ]]
    --> ⊢ (2 * (2 * ↑n + 1) * ↑n.centralBinom / (↑n + 1) / 4 ^ (n + 1)) ^ 2 ≤ 1 / (↑(n + 1) + 1)
    trans (n.centralBinom/4^n)^2*((2*n+1)/(n+1)/2)^2; apply le_of_eq; /-> ⊢ … = (↑n.centralBinom / 4 ^ n) ^ 2 * ((2 * ↑n + 1) / (↑n + 1) / 2) ^ 2 -/ ring
    --> ⊢ (↑n.centralBinom / 4 ^ n) ^ 2 * ((2 * ↑n + 1) / (↑n + 1) / 2) ^ 2 ≤ 1 / (↑(n + 1) + 1)
    grw [I]; field_simp; norm_cast; /-> ⊢ (n * 2 + 1) ^ 2 * (n + 1 + 1) ≤ (n + 1) ^ 3 * 2 ^ 2 -/ nlinarith
  grw [uu, Nat.choose_le_centralBinom, Real.le_sqrt_of_sq_le this]; /-> ⊢ √(1 / (↑n + 1)) ≤ 1 / √(↑n + 1) -/ simp
lemma mom (a b c) : ∀ x, ∀ᶠ m in atTop, av (mn · a b c) (ca m x) = uu a (x 0).natAbs*uu b (x 1).natAbs*uu c (x 2).natAbs := by
  induction' a, b, c using ind with a b c I <;> and_intros <;> intro x
  --> x : Site
  --> ⊢ ∀ᶠ (m : ℕ) in atTop, av (fun x => mn x 0 0 0) (ca m x) = uu 0 (x 0).natAbs * uu 0 (x 1).natAbs * uu 0 (x 2).natAbs
  · filter_upwards [eventually_all.2 fun i => tendsto_natCast_atTop_atTop.eventually_ge_atTop |x i|] with m h
    --> m : ℕ;  h : ∀ (i : Fin 3), |x i| ≤ ↑m
    have : ca m x = 0 ↔ x 0 = 0 ∧ x 1 = 0 ∧ x 2 = 0 := ⟨fun e => by rw [← lca h, e]; simp [lf], by simp +contextual [funext_iff, Fin.forall_fin_succ, ca]⟩
    have u (n) : uu 0 n = if n = 0 then 1 else 0 := by cases n <;> simp [uu]
    simp [mn, av1, this, u]; /-> ⊢ (if x 0 = 0 ∧ x 1 = 0 ∧ x 2 = 0 then 1 else 0) = if x 2 = 0 then if x 1 = 0 then if x 0 = 0 then 1 else 0 else 0 else 0 -/ grind
  --> I : ∀ (x : Site), ∀ᶠ (m : ℕ) in atTop, av (fun x => mn x a b c) (ca m x) = uu a (x 0).natAbs * uu b (x 1).natAbs * uu c (x 2).natAbs
  --> x : Site
  --> ⊢ ∀ᶠ (m : ℕ) in atTop, av (fun x => mn x (a + 1) b c) (ca m x) = uu (a + 1) (x 0).natAbs * uu b (x 1).natAbs * uu c (x 2).natAbs
  all_goals filter_upwards [I x, eventually_all.2 fun i => (I (x+ee i)).and (I (x-ee i))] with m p q; simp only [caa, cas, cae] at q; simp [mns, avc, p, q, uus]; ring
lemma momb (n x) : ∀ᶠ m in atTop, |av (mn · (4*n) (3*n) (2*n)) (ca m x)| ≤ (1/√(n+1))^3 := by
  filter_upwards [mom (4*n) (3*n) (2*n) x] with m h; have p (n x) : 0 ≤ uu n x := by unfold uu; /-> m : ℕ  ⊢ 0 ≤ ↑((2 * n).choose (n + x)) / 4 ^ n -/ positivity
  --> m : ℕ
  --> h : av (fun x => mn x (4 * n) (3 * n) (2 * n)) (ca m x) = uu (4 * n) (x 0).natAbs * uu (3 * n) (x 1).natAbs * uu (2 * n) (x 2).natAbs
  rw [h, abs_of_nonneg (by unfold uu; positivity), pow_three']; /-> ⊢ uu (4 * n) (x 0).natAbs * uu (3 * n) (x 1).natAbs * uu (2 * n) (x 2).natAbs ≤ 1 / √(↑n + 1) * (1 / √(↑n + 1)) * (1 / √(↑n + 1)) -/ gcongr <;> first | apply p | grw [uub]; gcongr; omega
def ww (i : Fin 3) : ℝ := 1-i/4
def EE (w : Fin 3 → ℝ) := ∑ i, w i*4*(1-cc k i)
def Gh := ∑ x, GG K x*cs k x
lemma Ghe : ∑ y, GG K (y-x)*cs k y = Gh K k*cs k x := by
  have := Equiv.sum_comp (.neg _) fun y => GG K y*cs k (x+y); rw [← trs _ x, Gh, sum_mul]; simp [GGn, ← sub_eq_add_neg, add_comm _ x] at this ⊢
  --> this : ∑ x_1, GG K x_1 * cs k (x - x_1) = ∑ i, GG K i * cs k (x + i)
  --> ⊢ ∑ x_1, GG K x_1 * cs k (x + x_1) = ∑ i, GG K i * cs k i * cs k x
  rw [← add_self_div_two (∑ _, _)]; nth_rw 1 [← this]; simp only [← sum_add_distrib, sum_div, dal]; congr! 1; /-> a✝ : x✝ ∈ univ  ⊢ (GG K x✝ * cs k (x - x✝) + GG K x✝ * (2 * cs k x * cs k x✝ - cs k (x - x✝))) / 2 = GG K x✝ * cs k x✝ * cs k x -/ ring
lemma irb (h : ∀ d, 0 < K d) : Gh K k*EE k ww^2 ≤ EE k fun i => ka K m i*ww i^2 := by
  have e (w v) : ED w (cs k) v = EE k w*∑ x, cs k x*v x := by rw [EL, mul_sum]; simp only [La, EE, sum_mul, dal, cc]; congr! 2; /-> a✝¹ : x✝¹ ∈ univ;  x✝ : Fin 3;  a✝ : x✝ ∈ univ  ⊢ w x✝ * (2 * cs k x✝¹ - (2 * cs k x✝¹ * cs k (ei x✝) - cs k (x✝¹ - ei x✝)) - cs k (x✝¹ - ei x✝)) * v x✝¹ = w x✝ * 4 * (1 - (1 + cs k (ei x✝)) / 2) * (cs k x✝¹ * v x✝¹) -/ ring
  have q := Qp ww K (cs k) h; simp only [QQ, e, mul_mul_mul_comm (EE ..), Exm, QE] at q; simp only [mul_assoc (cs ..), ← mul_sum, mul_comm _ (GG ..), Ghe, mul_left_comm _ (Gh ..)] at q
  --> q : 0 ≤ (EE k fun i => ka K m i * ww i ^ 2) * ∑ x, cs k x * cs k x - Gh K k * (EE k ww * EE k ww * ∑ i, cs k i * cs k i)
  have : 0 < ∑ x, cs k x*cs k x := sum_pos' (fun _ _ => mul_self_nonneg _) ⟨0, by simp [cs]⟩
  nlinarith
def DD (n) (z : ℝ) := ∑ n ∈ range n, (n+1)*z^n
lemma DDe (n z) : (1-z)^2*DD n z = 1-z^n*(1+n*(1-z)) := by induction n <;> simp_all [DD, sum_range_succ]; /-> a✝ : (1 - z) ^ 2 * ∑ n ∈ range n✝, (↑n + 1) * z ^ n = 1 - z ^ n✝ * (1 + ↑n✝ * (1 - z))  ⊢ (1 - z) ^ 2 * (∑ n ∈ range n✝, (↑n + 1) * z ^ n + (↑n✝ + 1) * z ^ n✝) = 1 - z ^ (n✝ + 1) * (1 + (↑n✝ + 1) * (1 - z)) -/ grobner
def PP (E p : ℝ) := 1/81*(DD N0 (1-E/9)-DD N0 (1-(1-p)/9))+∑ j ∈ range NB, ↑(bb (j+1)-bb j)*bb (j+1)*p^bb j
def TL (M n : ℕ) (p : ℝ) := M*p^M+∑ j ∈ range n, p^(M+j)+DD N0 1*p^(M+n)
lemma ptw {g N E p : ℝ} (n) (p0 : 0 ≤ p) (a : 1-p ≤ E) (b : E ≤ 9*(1-p)) (c : g*E^2 ≤ N) (d : 0 ≤ N) (e : N ≤ 9*E) : g ≤ N*PP E p+81*TL (bb NB) n p+p^(bb NB+n)*g := by
  have p1 : p ≤ 1 := by linarith
  have B (J) : DD (bb J) p ≤ ∑ j ∈ range J, ↑(bb (j+1)-bb j)*bb (j+1)*p^bb j := by
    induction' J with j I; rw [bb, if_pos rfl]; /-> ⊢ DD 0 p ≤ ∑ j ∈ range 0, ↑(bb (j + 1) - bb j) * ↑(bb (j + 1)) * p ^ bb j -/ rfl
    --> j : ℕ;  I : DD (bb j) p ≤ ∑ j ∈ range j, ↑(bb (j + 1) - bb j) * ↑(bb (j + 1)) * p ^ bb j
    --> ⊢ DD (bb (j + 1)) p ≤ ∑ j ∈ range (j + 1), ↑(bb (j + 1) - bb j) * ↑(bb (j + 1)) * p ^ bb j
    obtain ⟨s, h⟩ := exists_add_of_le (show bb j ≤ bb (j+1) by rw [bb.eq_1 (j+1), if_neg j.succ_ne_zero]; /-> ⊢ bb j ≤ bb (j + 1 - 1) + inc (j + 1 - 1) -/ exact le_self_add)
    --> s : ℕ;  h : bb (j + 1) = bb j + s
    grw [sum_range_succ, ← I, h, DD, sum_range_add, ← DD, sum_le_card_nsmul _ _ (↑(bb j+s)*p^bb j)]; /-> ⊢ DD (bb j) p + #(range s) • (↑(bb j + s) * p ^ bb j) ≤ DD (bb j) p + ↑(bb j + s - bb j) * ↑(bb j + s) * p ^ bb j -/ simp [mul_assoc]
    --> ⊢ ∀ x ∈ range s, (↑(bb j + x) + 1) * p ^ (bb j + x) ≤ ↑(bb j + s) * p ^ bb j
    intro i h; grw [pow_le_pow_of_le_one p0 p1 le_self_add]; gcongr; norm_cast; /-> i : ℕ;  h : i ∈ range s  ⊢ bb j + i + 1 ≤ bb j + s -/ grind
  unfold PP TL; grw [← B]; clear B; generalize bb NB = M, N0 = L; have D (z) (h : 0 ≤ z) : 0 ≤ DD L z := by unfold DD; /-> M L : ℕ  ⊢ 0 ≤ ∑ n ∈ range L, (↑n + 1) * z ^ n -/ positivity
  --> M L : ℕ
  --> ⊢ g ≤ N * (1 / 81 * (DD L (1 - E / 9) - DD L (1 - (1 - p) / 9)) + DD M p) + 81 * (↑M * p ^ M + ∑ j ∈ range n, p ^ (M + j) + DD L 1 * p ^ (M + n)) + p ^ (M + n) * g
  have := D 1 (by simp); rcases p1.eq_or_lt with rfl|x; simp [show N = 0 by linarith]; /-> this : 0 ≤ DD L 1;  p0 : 0 ≤ 1;  a : 1 - 1 ≤ E;  b : E ≤ 9 * (1 - 1);  p1 : 1 ≤ 1  ⊢ 0 ≤ ↑M + ↑n + DD L 1 -/ positivity
  --> this : 0 ≤ DD L 1;  x : p < 1
  rw [← sub_pos] at x; have E0 := x.trans_le a; have q := sub_nonneg.2 (pow_le_one₀ (n:=M+n) p0 p1)
  --> x : 0 < 1 - p;  E0 : 0 < E;  q : 0 ≤ 1 - p ^ (M + n)
  have r (E) (h : 0 < E) : 1/E^2 = DD L (1-E/9)/81+(1-E/9)^L*(1/E^2+L/9/E) := by have := DDe L (1-E/9); generalize DD _ _ = u, (_:ℝ)^L = v at this; field_simp; /-> u v : ℝ;  this : (1 - (1 - E / 9)) ^ 2 * u = 1 - v * (1 + ↑L * (1 - (1 - E / 9)))  ⊢ 81 * 9 = E ^ 2 * u * 9 + 81 * v * (9 + E * ↑L) -/ linarith
  have z : 0 ≤ 1-E/9 := by linarith
  have z2 : 0 ≤ 1-(1-p)/9 := by linarith
  have s : (1-E/9)^L*(1/E^2+L/9/E) ≤ (1-(1-p)/9)^L*(1/(1-p)^2+L/9/(1-p)) := by gcongr
  have t : DD L (1-(1-p)/9) ≤ DD L 1 := by unfold DD; gcongr; /-> q : 0 ≤ 1 - p ^ (M + n✝);  a✝ : n ∈ range L  ⊢ 1 - (1 - p) / 9 ≤ 1 -/ linarith
  set δ := 1/81*(DD L (1-E/9)-DD L (1-(1-p)/9)) with h
  --> ⊢ g ≤ N * (δ + DD M p) + 81 * (↑M * p ^ M + ∑ j ∈ range n, p ^ (M + j) + DD L 1 * p ^ (M + n)) + p ^ (M + n) * g
  have u : (1-p^(M+n))*g ≤ (1-p^(M+n))*(N*(δ+1/(1-p)^2)) := by
    grw [(le_div_iff₀ (by positivity)).2 c, div_eq_mul_one_div]; gcongr _*(_*?_); /-> ⊢ 1 / E ^ 2 ≤ δ + 1 / (1 - p) ^ 2 -/ linarith [r _ x, r _ E0]
  have v : N*p^(M+n)*-δ ≤ 81*p^(M+n)*DD L 1 := by grw [show -δ ≤ DD L 1 by linarith [D _ z], show N ≤ 81 by linarith]
  have w : N*((1-p^(M+n))/(1-p)^2-DD M p) ≤ 81*(M*p^M+∑ j ∈ range n, p^(M+j)) := by
    grw [← (div_le_iff₀ x).2 (show N ≤ 81*_ by linarith)]; simp only [pow_add, ← mul_sum]; field_simp; /-> ⊢ N * (1 - p ^ M * p ^ n - (1 - p) ^ 2 * DD M p) ≤ N * p ^ M * (1 - p) * (↑M + ∑ i ∈ range n, p ^ i) -/ linear_combination N*p^M*geom_sum_mul p n-N*DDe M p
  linear_combination u+v+w
def CV (x : Site) := cv (x 0).natAbs (x 1).natAbs (x 2).natAbs
lemma mnp (n) : mn k 4 3 2^n = mn k (4*n) (3*n) (2*n) := by unfold mn; /-> ⊢ (cc k 0 ^ 4 * cc k 1 ^ 3 * cc k 2 ^ 2) ^ n = cc k 0 ^ (4 * n) * cc k 1 ^ (3 * n) * cc k 2 ^ (2 * n) -/ ring
lemma bin {n N} (h : n ∈ range N) (a b : ℝ) : (a+b)^n = ∑ i ∈ range N, a^i*b^(n-i)*n.choose i := (add_pow ..).trans (sum_subset (by simpa using h) (by simp +contextual [Nat.choose_eq_zero_iff]))
lemma PPe : PP (EE k ww) (mn k 4 3 2) = 1/81*∑ a ∈ range N0, ∑ n ∈ range N0, (∑ b ∈ range (a+1), ↑(n+1)*bw 1 n a*bw 0 a b*mn k b (a-b) (n-a)-↑(n+1)*bw 2 n a*mn k 4 3 2^a)+∑ j ∈ range NB, ↑(bb (j+1)-bb j)*bb (j+1)*mn k 4 3 2^bb j := by
  rw [PP, sum_comm, DD, DD, ← sum_sub_distrib]; generalize mn k 4 3 2 = p, N0 = L, NB = M; congr! 3 with n h
  --> p : ℝ;  L M n : ℕ;  h : n ∈ range L
  --> ⊢ (↑n + 1) * (1 - EE k ww / 9) ^ n - (↑n + 1) * (1 - (1 - p) / 9) ^ n = ∑ x ∈ range L, (∑ b ∈ range (x + 1), ↑(n + 1) * bw 1 n x * bw 0 x b * mn k b (x - b) (n - x) - ↑(n + 1) * bw 2 n x * p ^ x)
  rw [show 1-EE k ww/9 = 4/9*cc k 0+3/9*cc k 1+2/9*cc k 2 by simp [EE, ww, Fin.sum_univ_three]; ring, show 1-(1-p)/9 = 1/9*p+8/9 by ring, bin h, bin h]
  --> ⊢ (↑n + 1) * ∑ i ∈ range L, (4 / 9 * cc k 0 + 3 / 9 * cc k 1) ^ i * (2 / 9 * cc k 2) ^ (n - i) * ↑(n.choose i) - (↑n + 1) * ∑ i ∈ range L, (1 / 9 * p) ^ i * (8 / 9) ^ (n - i) * ↑(n.choose i) = …
  simp only [add_pow, sum_mul, mul_sum, sum_sub_distrib]; congr! 2; congr! 1; /-> a✝¹ : x✝¹ ∈ range L;  a✝ : x✝ ∈ range (x✝¹ + 1)  ⊢ (↑n + 1) * ((4 / 9 * cc k 0) ^ x✝ * (3 / 9 * cc k 1) ^ (x✝¹ - x✝) * ↑(x✝¹.choose x✝) * (2 / 9 * cc k 2) ^ (n - x✝¹) * ↑(n.choose x✝¹)) = ↑(n + 1) * bw 1 n x✝¹ * bw 0 x✝¹ x✝ * mn k x✝ (x✝¹ - x✝) (n - x✝¹) -/ all_goals simp [bw, mn, -one_div]; ring
lemma PPv (x) : ∀ᶠ m in atTop, av (fun k => PP (EE k ww) (mn k 4 3 2)) (ca m x) = CV x := by
  simp only [PPe, mnp, ava, avm, avs, CV, cv, u3, u4, u5, u1, u2]; generalize N0 = L, NB = M
  --> L M : ℕ  ⊢ (long)
  have A {n} {p : ℕ → ℕ → Prop} (h : ∀ i, ∀ᶠ m in atTop, p i m) := (range n).eventually_all.2 fun i _ => h i
  --> A : ∀ {n : ℕ} {p : ℕ → ℕ → Prop}, (∀ (i : ℕ), ∀ᶠ (m : ℕ) in atTop, p i m) → ∀ᶠ (x : ℕ) in atTop, ∀ i ∈ range n, p i x
  --> ⊢ (long)
  filter_upwards [@A L _ fun a => @A L _ fun n => @A (a+1) _ fun b => mom b (a-b) (n-a) x, @A L _ fun a => mom (4*a) (3*a) (2*a) x, @A M _ fun a => mom (4*bb a) (3*bb a) (2*bb a) x] with m p q r
  --> m : ℕ
  --> p : ∀ i ∈ range L, ∀ i_1 ∈ range L, ∀ i_2 ∈ range (i + 1), av (fun x => mn x i_2 (i - i_2) (i_1 - i)) (ca m x) = uu i_2 (x 0).natAbs * uu (i - i_2) (x 1).natAbs * uu (i_1 - i) (x 2).natAbs
  --> q : ∀ i ∈ range L, av (fun x => mn x (4 * i) (3 * i) (2 * i)) (ca m x) = uu (4 * i) (x 0).natAbs * uu (3 * i) (x 1).natAbs * uu (2 * i) (x 2).natAbs
  --> r : ∀ i ∈ range M, av (fun x => mn x (4 * bb i) (3 * bb i) (2 * bb i)) (ca m x) = uu (4 * bb i) (x 0).natAbs * uu (3 * bb i) (x 1).natAbs * uu (2 * bb i) (x 2).natAbs
  --> ⊢ (long)
  rw [one_div_mul_eq_div]; congr! 3 with a h a h; swap; /-> a : ℕ;  h : a ∈ range M  ⊢ av (fun x => mn x (4 * bb a) (3 * bb a) (2 * bb a)) (ca m x) = uu ((2 + 2) * bb a) (x 0).natAbs * uu ((1 + 2) * bb a) (x 1).natAbs * uu ((0 + 2) * bb a) (x 2).natAbs -/ exact r a h
  --> a : ℕ;  h : a ∈ range L  ⊢ (long)
  rw [q a h, mul_sum]; simp only [sum_mul, sum_sub_distrib]; congr! 3 with n g b f; rw [p a h n g b f]; /-> n : ℕ;  g : n ∈ range L;  b : ℕ;  f : b ∈ range (a + 1)  ⊢ ↑(n + 1) * bw 1 n a * bw 0 a b * (uu b (x 0).natAbs * uu (a - b) (x 1).natAbs * uu (n - a) (x 2).natAbs) = bw 0 a b * (uu b (x 0).natAbs * uu (a - b) (x 1).natAbs) * (↑(n + 1) * bw 1 n a * uu (n - a) (x 2).natAbs) -/ ring
lemma tls (M n : ℕ) (h : 0 < M) : ∑ j ∈ range n, (1/√(↑(M+j)+1))^3 ≤ 2/√M-2/√↑(M+n) := by
  refine (sum_le_sum fun j _ => ?_).trans_eq (sum_range_sub' (fun j => 2/√↑(M+j)) n); rw [← add_assoc, Nat.cast_succ]
  --> j : ℕ;  x✝ : j ∈ range n  ⊢ (1 / √(↑(M + j) + 1)) ^ 3 ≤ 2 / √↑(M + j) - 2 / √(↑(M + j) + 1)
  have h : (0:ℝ) < ↑(M+j) := by positivity
  generalize ((M+j:ℕ):ℝ) = x at h; have a := Real.sq_sqrt h.le; have b := Real.sq_sqrt (x:=x+1) (by positivity)
  --> x : ℝ;  h : 0 < x;  a : √x ^ 2 = x;  b : √(x + 1) ^ 2 = x + 1
  --> ⊢ (1 / √(x + 1)) ^ 3 ≤ 2 / √x - 2 / √(x + 1)
  field_simp; /-> ⊢ √x ≤ √(x + 1) ^ 2 * 2 * (√(x + 1) - √x) -/ nlinarith [congr($a*√x), congr($b*√x), show 0 ≤ (√(x+1)-√x)^2*(2*√(x+1)+√x) by positivity]
lemma far2 {β n} (a : 0 ≤ β) (h : n+2 ≤ m) {y : To m} (q : lf y ∉ bx n) : |GG (β*coupling ·) y| ≤ magnetisation β n := by
  have := far 1 (by simp) a h q; have := far (-1) (by simp) a h q; /-> this✝ : 1 * GG (fun x => β * coupling x) y ≤ magnetisation β n;  this : -1 * GG (fun x => β * coupling x) y ≤ magnetisation β n -/ exact abs_le.2 ⟨by linarith, by linarith⟩
lemma ir {β} (hb : 0 < β) (no : ¬Ordered β) (hK : K = (β*coupling ·)) (hk : ∀ m i, 0 ≤ ka K m i ∧ ka K m i ≤ 9) (hM : 10^18 ≤ bb NB) : ∃ e : ∀ m, Fn m, (∀ m k, 0 ≤ e m k) ∧ ∀ x, ∀ᶠ m in atTop, |av (e m) (ca m x)+GG K (ca m x)-∑ i, ka K m i*(ww i^2*(2*CV x-CV (x+ee i)-CV (x-ee i)))| ≤ 3e-7 := by
  simp [Ordered] at no; obtain ⟨R, hR⟩ := no 1e-9 (by norm_num)
  --> no : ∀ (x : ℝ), 0 < x → ∃ x_1, magnetisation β x_1 < x;  R : ℕ;  hR : magnetisation β R < 1e-9
  have T := (tendsto_const_nhds (x:=1)).div_atTop (Real.tendsto_sqrt_atTop.comp (tendsto_atTop_add_const_right _ 1 tendsto_natCast_atTop_atTop))
  --> T : Tendsto (fun x => 1 / ((fun x => √x) ∘ fun x => ↑x + 1) x) atTop (nhds 0)
  obtain ⟨n, hn⟩ := (((T.pow 3).const_mul (81*DD N0 1+#(bx R))).eventually_lt_const (u:=1e-9) (by norm_num)).exists_forall_of_atTop
  --> n : ℕ
  --> hn : ∀ (b : ℕ), n ≤ b → (81 * DD N0 1 + ↑(#(bx R))) * (1 / ((fun x => √x) ∘ fun x => ↑x + 1) b) ^ 3 < 1e-9
  refine ⟨fun m k => (EE k fun i => ka K m i*ww i^2)*PP (EE k ww) (mn k 4 3 2)+81*TL (bb NB) n (mn k 4 3 2)+mn k 4 3 2^(bb NB+n)*Gh K k-Gh K k, fun m k => ?_, fun x => ?_⟩
  --> m : ℕ;  k : To m
  --> ⊢ 0 ≤ (fun m k => (EE k fun i => ka K m i * ww i ^ 2) * PP (EE k ww) (mn k 4 3 2) + 81 * TL (bb NB) n (mn k 4 3 2) + mn k 4 3 2 ^ (bb NB + n) * Gh K k - Gh K k) m k
  · have c := cc1 k; have a := c 0; have b := c 1; have d := c 2
    --> c : ∀ (i : Fin 3), 0 ≤ cc k i ∧ cc k i ≤ 1;  a : 0 ≤ cc k 0 ∧ cc k 0 ≤ 1;  b : 0 ≤ cc k 1 ∧ cc k 1 ≤ 1
    --> d : 0 ≤ cc k 2 ∧ cc k 2 ≤ 1
    have this (l n o) : 0 ≤ mn k l n o ∧ mn k l n o ≤ 1 ∧ 1-mn k l n o ≤ l*(1-cc k 0)+n*(1-cc k 1)+o*(1-cc k 2) := by
      clear * - a b d; induction' l, n, o using ind; simp [mn]; simp only [mns]; push_cast; /-> a✝ : 0 ≤ mn k a✝¹ b✝ c✝ ∧ mn k a✝¹ b✝ c✝ ≤ 1 ∧ 1 - mn k a✝¹ b✝ c✝ ≤ ↑a✝¹ * (1 - cc k 0) + ↑b✝ * (1 - cc k 1) + ↑c✝ * (1 - cc k 2)  ⊢ (long) -/ and_intros <;> nlinarith
    have E : EE k ww = 9-4*cc k 0-3*cc k 1-2*cc k 2 := by simp [EE, ww, Fin.sum_univ_three]; /-> ⊢ 4 * (1 - cc k 0) + (1 - 4⁻¹) * 4 * (1 - cc k 1) + (1 - 2 / 4) * 4 * (1 - cc k 2) = … -/ ring
    have u (i l n o) := mul_le_of_le_one_right (c i).1 (this l n o).2.1; have v := this 4 3 2; push_cast at v
    --> u : ∀ (i : Fin 3) (l n o : ℕ), cc k i * mn k l n o ≤ cc k i
    --> v : 0 ≤ mn k 4 3 2 ∧ mn k 4 3 2 ≤ 1 ∧ 1 - mn k 4 3 2 ≤ 4 * (1 - cc k 0) + 3 * (1 - cc k 1) + 2 * (1 - cc k 2)
    refine sub_nonneg.2 (ptw n v.1 (by linarith) (by linarith [u 0 3 3 2, u 1 4 2 2, u 2 4 3 1, mns k 3 3 2, mns k 4 2 2, mns k 4 3 1]) (irb K k (by simp [hK, hb, cpos])) (sum_nonneg fun i _ => by have := (hk m i).1; have := sub_nonneg.2 (c i).2; positivity) ?_)
    --> ⊢ (EE k fun i => ka K m i * ww i ^ 2) ≤ 9 * EE k ww
    simp only [EE, mul_sum, ← mul_assoc]; gcongr with i; /-> i : Fin 3;  a✝ : i ∈ univ  ⊢ 0 ≤ 1 - cc k i -/ exacts [sub_nonneg.2 (c i).2, (hk m i).2, by fin_cases i <;> norm_num [ww]]
  --> x : Site
  --> ⊢ ∀ᶠ (m : ℕ) in atTop, |av ((fun m k => (EE k fun i => ka K m i * ww i ^ 2) * PP (EE k ww) (mn k 4 3 2) + 81 * TL (bb NB) n (mn k 4 3 2) + mn k 4 3 2 ^ (bb NB + n) * Gh K k - Gh K k) m) (ca m x) + GG K (ca m x) - …| ≤ 3e-7
  simp only [TL]; generalize bb NB = M at hM; have D : 0 ≤ DD N0 1 := sum_nonneg fun _ _ => by positivity
  --> M : ℕ;  hM : 10 ^ 18 ≤ M
  --> ⊢ ∀ᶠ (m : ℕ) in atTop, |av (fun k => … + 81 * (↑M * mn k 4 3 2 ^ M + ∑ j ∈ range n, mn k 4 3 2 ^ (M + j) + DD N0 1 * mn k 4 3 2 ^ (M + n)) + mn k 4 3 2 ^ (M + n) * Gh K k - Gh K k) (ca m x) + GG K (ca m x) - …| ≤ 3e-7
  filter_upwards [PPv x, eventually_all.2 fun i => (PPv (x+ee i)).and (PPv (x-ee i)), momb M x, momb (M+n) x, (range n).eventually_all.2 fun j _ => momb (M+j) x, (bx R).eventually_all.2 fun y _ => momb (M+n) (x-y), eventually_ge_atTop (R+2)] with m p q a b c d h
  --> m : ℕ;  p : av (fun k => PP (EE k ww) (mn k 4 3 2)) (ca m x) = CV x
  --> q : ∀ (i : Fin 3), av (fun k => PP (EE k ww) (mn k 4 3 2)) (ca m (x + ee i)) = CV (x + ee i) ∧ av (fun k => PP (EE k ww) (mn k 4 3 2)) (ca m (x - ee i)) = CV (x - ee i)
  --> a : |av (fun x => mn x (4 * M) (3 * M) (2 * M)) (ca m x)| ≤ (1 / √(↑M + 1)) ^ 3
  --> b : |av (fun x => mn x (4 * (M + n)) (3 * (M + n)) (2 * (M + n))) (ca m x)| ≤ (1 / √(↑(M + n) + 1)) ^ 3
  --> c : ∀ i ∈ range n, |av (fun x => mn x (4 * (M + i)) (3 * (M + i)) (2 * (M + i))) (ca m x)| ≤ (1 / √(↑(M + i) + 1)) ^ 3
  --> d : ∀ i ∈ bx R, |av (fun x => mn x (4 * (M + n)) (3 * (M + n)) (2 * (M + n))) (ca m (x - i))| ≤ (1 / √(↑(M + n) + 1)) ^ 3
  --> h : R + 2 ≤ m
  have G (x : To m) : av (Gh K ·) x = GG K x := by
    have := avs (0 : To m) univ fun y k => GG K (y-x)*cs k y; simp only [Ghe, avm] at this
    --> this : av (fun x_1 => Gh K x_1 * cs x_1 x) 0 = ∑ x_1, GG K (x_1 - x) * av (fun x => cs x x_1) 0
    have e (F : Fn m) (x) : av (fun k => F k*cs k x) 0 = av F x := by simp [av, cs]
    have f := e fun _ => 1; simp [av1] at f; /-> f : ∀ (x : To m), av (fun k => cs k x) 0 = if x = 0 then 1 else 0 -/ simpa [e, f, GGn] using this
  have I (a b c) : ∀ x, |av (fun k => mn k a b c*Gh K k) x| ≤ 1e-9+∑ y ∈ bx R, av (mn · a b c) (x-ca m y) := by
    clear * - G h hR hK hb; induction' a, b, c using ind with a b c I
    --> ⊢ ∀ (x : To m), |av (fun k => mn k 0 0 0 * Gh K k) x| ≤ 1e-9 + ∑ y ∈ bx R, av (fun x => mn x 0 0 0) (x - ca m y)
    · intro x; simp only [mn, pow_zero, one_mul, G, av1]; by_cases q : lf x ∈ bx R
      --> x : To m;  q : lf x ∈ bx R  ⊢ |GG K x| ≤ 1e-9 + ∑ x_1 ∈ bx R, if x - ca m x_1 = 0 then 1 else 0
      · grw [← single_le_sum (by intros; positivity) q, GG, Exb K (by grind [sv])]; /-> ⊢ 1 ≤ 1e-9 + if x - ca m (lf x) = 0 then 1 else 0 -/ norm_num
      --> x : To m;  q : lf x ∉ bx R  ⊢ |GG K x| ≤ 1e-9 + ∑ x_1 ∈ bx R, if x - ca m x_1 = 0 then 1 else 0
      grw [hK, far2 hb.le h q, hR]; /-> ⊢ 1e-9 ≤ 1e-9 + ∑ x_1 ∈ bx R, if x - ca m x_1 = 0 then 1 else 0 -/ simp
    --> I : ∀ (x : To m), |av (fun k => mn k a b c * Gh K k) x| ≤ 1e-9 + ∑ y ∈ bx R, av (fun x => mn x a b c) (x - ca m y)
    --> ⊢ (∀ (x : To m), |av (fun k => mn k (a + 1) b c * Gh K k) x| ≤ 1e-9 + ∑ y ∈ bx R, av (fun x => mn x (a + 1) b c) (x - ca m y)) ∧ (∀ (x : To m), |av (fun k => mn k a (b + 1) c * Gh K k) x| ≤ 1e-9 + ∑ y ∈ bx R, av (fun x => mn x a (b + 1) c) (x - ca m y)) ∧ ∀ (x : To m), |av (fun k => mn k a b (c + 1) * Gh K k) x| ≤ 1e-9 + ∑ y ∈ bx R, av (fun x => mn x a b (c + 1)) (x - ca m y)
    simp only [mns, mul_assoc, avc, ← sum_div, sum_add_distrib, ← mul_sum, sub_add_eq_add_sub, fun x y i => sub_right_comm x (ca m y) (ei i), abs_le] at I ⊢
    --> I : ∀ (x : To m), -(1e-9 + …) ≤ av (fun k => mn k a b c * Gh K k) x ∧ av (fun k => mn k a b c * Gh K k) x ≤ 1e-9 + ∑ y ∈ bx R, av (fun x => mn x a b c) (x - ca m y)
    --> ⊢ (long)
    and_intros <;> intro x <;> constructor <;> have J i := And.intro (I (x+ei i)) (I (x-ei i)) <;> linarith [I x, J 0, J 1, J 2]
  have N (w) (F : Fn m) (x) : av (fun k => EE k w*F k) x = ∑ i, w i*(2*av F x-av F (x+ei i)-av F (x-ei i)) := by
    simp only [EE, sum_mul, avs, mul_assoc, avm, sub_mul, ava, avc]; congr! 1; ring
  simp only [caa, cas, cae] at q d; simp only [ava, N, p, q, G, avm, avs, mnp, mul_assoc (ka ..), sub_add_cancel, add_assoc (∑ i : Fin 3, _), add_sub_cancel_left]
  --> q : ∀ (i : Fin 3), av … (ca m x + ei i) = CV (x + ee i) ∧ av … (ca m x - ei i) = CV (x - ee i)
  --> d : ∀ i ∈ bx R, |av … (ca m x - ca m i)| ≤ (1 / √(↑(M + n) + 1)) ^ 3
  --> ⊢ |81 * (↑M * av (fun x => mn x (4 * M) (3 * M) (2 * M)) (ca m x) + ∑ i ∈ range n, av (fun x => mn x (4 * (M + i)) (3 * (M + i)) (2 * (M + i))) (ca m x) + DD N0 1 * av (fun x => mn x (4 * (M + n)) (3 * (M + n)) (2 * (M + n))) (ca m x)) + av (fun k => mn k (4 * (M + n)) (3 * (M + n)) (2 * (M + n)) * Gh K k) (ca m x)| ≤ 3e-7
  grw [abs_add_le, I, abs_mul, abs_add_three, abs_mul, abs_mul, a, b, abs_sum_le_sum_abs, sum_le_sum c, tls _ _ (by omega), sum_le_sum fun y h => le_of_abs_le (d y h), abs_of_nonneg D, sum_const, nsmul_eq_mul, Nat.abs_cast, Nat.abs_ofNat]
  --> ⊢ 81 * (↑M * (1 / √(↑M + 1)) ^ 3 + (2 / √↑M - 2 / √↑(M + n)) + DD N0 1 * (1 / √(↑(M + n) + 1)) ^ 3) + (1e-9 + ↑(#(bx R)) * (1 / √(↑(M + n) + 1)) ^ 3) ≤ 3e-7
  have s : 1/√M ≤ 1e-9 := by grw [← hM]; /-> ⊢ 1 / √↑(10 ^ 18) ≤ 1e-9 -/ norm_num
  have t : M*(1/√(M+1))^3 ≤ 1/√M := by have : 0 < M := (by omega); grw [← lt_add_one (M:ℝ)]; field_simp; /-> ⊢ ↑M ≤ √↑M ^ 2 -/ simp
  dsimp only [Function.comp] at hn; /-> hn : ∀ (b : ℕ), n ≤ b → (81 * DD N0 1 + ↑(#(bx R))) * (1 / √(↑b + 1)) ^ 3 < 1e-9 -/ linear_combination hn (M+n) (by simp)+243*s+81*t+81*(by positivity : 0 ≤ 2/√↑(M+n))

end
end

section -- U.Main

noncomputable section
open Finset Problem Numerics Filter
set_option maxHeartbeats 600000
attribute [local irreducible] NT NB N0 so sI ky iv tf ti tj tr cv cd
variable (m : ℕ)
notation "rg" => Finset.range
notation "mr" => Iff.mp Finset.mem_range
def ps (u : ℕ → ℕ) : Site := fun i => u i-16
def Pp (u) := ca m (ps u)
def KK := (be*coupling ·)
lemma the (d : Fin 3) : th d = (KK d).tanh := by rw [th,←Real.tanh_eq];/-> ⊢ Real.tanh (kk ↑d) = Real.tanh (KK d) -/ fin_cases d <;> norm_num [kk,KK,coupling]
def it (f i j) := Ex KK fun u => (∏ l∈rg (ln (bk f 5+i)),u (Pp m (st (bk f 5+i) l)))*(∏ l∈rg (ln (bk f 6+j)),u (Pp m (sr f (bk f 6+j) l)))*∏ l∈rg (nk f i),(fc f i j l 0+fc f i j l 1*(u (Pp m (fs f i l 0))*u (Pp m (fs f i l 1))))
def yy (f i j r) := Ex KK fun u => ∏ l∈rg (le0 f i j),u (Pp m (raw f i j r l))
lemma ite0 (f i j) : it m f i j = ∑ r∈rg (2^nk f i),(∏ l∈rg (nk f i),fc f i j l (r/p2 l%2))*yy m f i j r := by
 have s (n) (f : ℕ → ℝ) : ∑ r∈rg (n*2),f r = ∑ r∈rg n,(f (r*2)+f (1+r*2)) := by induction n <;> simp [add_mul,sum_range_succ, *];/-> a✝ : ∑ r ∈ rg (n✝ * 2), f r = ∑ r ∈ rg n✝, (f (r * 2) + f (1 + r * 2))  ⊢ ∑ r ∈ rg n✝, (f (r * 2) + f (1 + r * 2)) + f (n✝ * 2) + f (n✝ * 2 + 1) = ∑ r ∈ rg n✝, (f (r * 2) + f (1 + r * 2)) + (f (n✝ * 2) + f (1 + n✝ * 2)) -/ ring_nf
 have e (n) (f : ℕ → ℕ → ℝ) : ∏ l∈rg n,(f l 0+f l 1) = ∑ r∈rg (2^n),∏ l∈rg n,f l (r/2^l%2) := by
  induction' n with n I generalizing f;/-> ⊢ ∏ l ∈ rg 0, (f l 0 + f l 1) = ∑ r ∈ rg (2 ^ 0), ∏ l ∈ rg 0, f l (r / 2 ^ l % 2) -/ simp
  --> I : ∀ (f : ℕ → ℕ → ℝ), ∏ l ∈ rg n, (f l 0 + f l 1) = ∑ r ∈ rg (2 ^ n), ∏ l ∈ rg n, f l (r / 2 ^ l % 2)
  --> ⊢ ∏ l ∈ rg (n + 1), (f l 0 + f l 1) = ∑ r ∈ rg (2 ^ (n + 1)), ∏ l ∈ rg (n + 1), f l (r / 2 ^ l % 2)
  simp [pow_succ 2 n,s];/-> ⊢ ∏ l ∈ rg (n + 1), (f l 0 + f l 1) = ∑ r ∈ rg (2 ^ n), (∏ l ∈ rg (n + 1), f l (r * 2 / 2 ^ l % 2) + ∏ l ∈ rg (n + 1), f l ((1 + r * 2) / 2 ^ l % 2)) -/ simp [prod_range_succ',I fun l => f (l+1),pow_succ',←Nat.div_div_eq_div_mul,Nat.add_mul_div_right,←mul_add,sum_mul]
 simp only [yy,←Exm,←Exs];refine Exc _ fun u h => ?_
 --> u : Fn m;  h : ∀ (x : To m), u x * u x = 1
 --> ⊢ ((∏ l ∈ rg (ln (bk f 5 + i)), u (Pp m (st (bk f 5 + i) l))) * ∏ l ∈ rg (ln (bk f 6 + j)), u (Pp m (sr f (bk f 6 + j) l))) * ∏ l ∈ rg (nk f i), (fc f i j l 0 + fc f i j l 1 * (u (Pp m (fs f i l 0)) * u (Pp m (fs f i l 1)))) = ∑ i_1 ∈ rg (2 ^ nk f i), (∏ l ∈ rg (nk f i), fc f i j l (i_1 / p2 l % 2)) * ∏ l ∈ rg (le0 f i j), u (Pp m (raw f i j i_1 l))
 have := e (nk f i) fun l b => fc f i j l b*(u (Pp m (fs f i l 0))*u (Pp m (fs f i l b)));simp only [h,mul_one] at this
 --> this : ∏ x ∈ rg (nk f i), (fc f i j x 0 + fc f i j x 1 * (u (Pp m (fs f i x 0)) * u (Pp m (fs f i x 1)))) = ∑ r ∈ rg (2 ^ nk f i), ∏ l ∈ rg (nk f i), fc f i j l (r / 2 ^ l % 2) * (u (Pp m (fs f i l 0)) * u (Pp m (fs f i l (r / 2 ^ l % 2))))
 rw [this,mul_sum];congr! 1;simp only [le0,prod_range_add];unfold raw;simp [prod_range,p2,prod_mul_distrib];/-> a✝ : x✝ ∈ rg (2 ^ nk f i)  ⊢ (long) -/ ring
lemma par {n} {c : ℕ → ℕ} (h : ∑ l∈rg n,(∑ p∈rg n,if c p=c l then 1 else 0)%2=0) (u : Fn m) (k : ∀ x,u x*u x=1) : ∏ l∈rg n,u (Pp m (co (c l)))=1 := by
 rw [prod_comp fun c => u (Pp m (co c))];refine prod_eq_one (forall_mem_image.2 fun l p => ?_);simp at h p;/-> l : ℕ;  h : ∀ i < n, #({x ∈ rg n | c x = c i}) % 2 = 0;  p : l < n  ⊢ u (Pp m (co (c l))) ^ #({a ∈ rg n | c a = c l}) = 1 -/ rw [pow_eq_pow_mod _ ((pow_two _).trans (k _)),h l p,pow_zero]
def YY (t) := Ex KK fun u => ∏ l∈rg (len t),u (Pp m (co (cd t l)))
lemma abl : ∑ t∈rg NT,cf (so t)*YY m (so t) ≤ ∑ t∈rg NT,if br t=0 then 0 else if od (so t)=0 then ac t+cf (so t) else |ac t+cf (so t)| := by
 have z : ac NT=0 ∧ ac 0=0 := by unfold ac;/-> ⊢ (if NT = 0 then 0 else if br (NT - 1) = 0 then ac (NT - 1) + cf (so (NT - 1)) else 0) = 0 ∧ (if 0 = 0 then 0 else if br (0 - 1) = 0 then ac (0 - 1) + cf (so (0 - 1)) else 0) = 0 -/ simp [br,show ¬NT-1+1<NT by omega]
 have := sum_range_sub' (fun t => ac t*YY m (so t)) NT;simp only [z,zero_mul,sub_zero] at this
 --> this : ∑ i ∈ rg NT, (ac i * YY m (so i) - ac (i + 1) * YY m (so (i + 1))) = 0
 refine (add_eq_left.2 this).ge.trans ?_;rw [←sum_add_distrib];refine sum_le_sum fun t _ => ?_;rw [ac.eq_1 (t+1)];by_cases b : br t=0 <;> simp [b]
 --> t : ℕ;  x✝ : t ∈ rg NT;  b : br t = 0
 --> ⊢ cf (so t) * YY m (so t) + (ac t * YY m (so t) - (ac t + cf (so t)) * YY m (so (t + 1))) ≤ 0
 · suffices h : YY m (so t)=YY m (so (t+1)) by rw [h];/-> h : YY m (so t) = YY m (so (t + 1))  ⊢ cf (so t) * YY m (so (t + 1)) + (ac t * YY m (so (t + 1)) - (ac t + cf (so t)) * YY m (so (t + 1))) ≤ 0 -/ linarith only
   refine Exc _ fun u h => ?_;rw [br] at b;split_ifs at b;have := par m b u h;rw [prod_range_add] at this;simp [prod_range] at this ⊢
   --> u : Fn m;  h : ∀ (x : To m), u x * u x = 1;  h✝ : t + 1 < NT;  b : dif (so t) (so (t + 1)) = 0
   --> this : (∏ x, u (Pp m (co (cd (so t) ↑x)))) * ∏ i, u (Pp m (co (cd (so (t + 1)) ↑i))) = 1
   --> ⊢ ∏ i, u (Pp m (co (cd (so t) ↑i))) = ∏ i, u (Pp m (co (cd (so (t + 1)) ↑i)))
   exact left_inv_eq_right_inv this (by simp [←prod_mul_distrib,h])
 --> t : ℕ;  x✝ : t ∈ rg NT;  b : ¬br t = 0
 --> ⊢ cf (so t) * YY m (so t) + ac t * YY m (so t) ≤ if od (so t) = 0 then ac t + cf (so t) else |ac t + cf (so t)|
 rw [←add_mul,add_comm];split_ifs with o;rw [YY,Exc _ (par m o)];/-> o : od (so t) = 0  ⊢ ((ac t + cf (so t)) * Ex KK fun u => 1) ≤ ac t + cf (so t) -/ simp
 --> o : ¬od (so t) = 0  ⊢ (ac t + cf (so t)) * YY m (so t) ≤ |ac t + cf (so t)|
 grw [le_abs_self (_*_),abs_mul,YY,Exb _ (by simp [abs_prod,sv,apply_ite abs]),mul_one]
lemma Ppi (h : 16 ≤ m) {u v} (a : ∀ k<3,0<u k ∧ u k<31) (b : ∀ k<3,0<v k ∧ v k<31) : Pp m u=Pp m v ↔ u 0=v 0 ∧ u 1=v 1 ∧ u 2=v 2 := by
 trans ps u=ps v;swap;/-> ⊢ ps u = ps v ↔ u 0 = v 0 ∧ u 1 = v 1 ∧ u 2 = v 2 -/ simp [funext_iff,Fin.forall_fin_succ,ps]
 --> ⊢ Pp m u = Pp m v ↔ ps u = ps v
 refine ⟨fun e => ?_,congrArg _⟩;have := congrArg lf e;/-> e : Pp m u = Pp m v;  this : lf (Pp m u) = lf (Pp m v)  ⊢ ps u = ps v -/ rwa [Pp,Pp,lca,lca] at this <;> grind [ps]
lemma flat (F : Facts) : ∑ f∈rg NF,∑ i∈rg (bk f 3),∑ j∈rg (bk f 4),xx f i j*it m f i j = ∑ t∈rg NT,cf (so t)*YY m (so t) := by
 obtain ⟨-,-,A,B,-⟩ := F;generalize NF=nf at A B;replace A (t h) := A t (mr h)
 --> nf : ℕ
 --> B : ∀ i < ∑ f ∈ rg nf, bk f 3, ∀ f < nf, bk f 3 ≤ i ∨ ∀ j < bk f 4, ∀ r < 2 ^ nk f i, dead f i j r ≠ 0 ∨ iv f i j r < NT ∧ tf (iv f i j r) = f ∧ ti (iv f i j r) = i ∧ tj (iv f i j r) = j ∧ tr (iv f i j r) = r
 --> A : ∀ t ∈ rg NT, sI t < NT ∧ so (sI t) = t ∧ (tf t < nf ∧ ti t < bk (tf t) 3 ∧ tj t < bk (tf t) 4 ∧ tr t < 2 ^ nk (tf t) (ti t)) ∧ iv (tf t) (ti t) (tj t) (tr t) = t ∧ ∀ l < len t, ∀ k < 3, if ky t / p2 (21 + k) % 2 = 0 then co (cd t l) k = raw (tf t) (ti t) (tj t) (tr t) l k + co (ky t) k else co (cd t l) k + raw (tf t) (ti t) (tj t) (tr t) l k = co (ky t) k
 --> ⊢ ∑ f ∈ rg nf, … = …
 have i : Set.InjOn sI (rg NT) := Set.LeftInvOn.injOn fun t h => (A t h).2.1
 have j (t h) := mem_range.2 (A t h).1
 --> j : ∀ t ∈ rg NT, sI t ∈ rg NT
 refine Eq.trans ?_ (sum_nbij sI j i (surjOn_of_injOn_of_card_le _ j i le_rfl) fun _ _ => rfl)
 --> ⊢ … = ∑ x ∈ rg NT, cf (so (sI x)) * YY m (so (sI x))
 simp only [ite0,mul_sum,sum_sigma'];symm
 --> ⊢ … = ∑ x ∈ (rg nf).sigma fun a => (rg (bk a 3)).sigma fun a_1 => (rg (bk a 4)).sigma fun a_2 => rg (2 ^ nk a a_1), xx x.fst x.snd.fst x.snd.snd.fst * ((∏ l ∈ rg (nk x.fst x.snd.fst), fc x.fst x.snd.fst x.snd.snd.fst l (x.snd.snd.snd / p2 l % 2)) * yy m x.fst x.snd.fst x.snd.snd.fst x.snd.snd.snd)
 refine sum_of_injOn (fun t => ⟨tf t,ti t,tj t,tr t⟩) (Set.LeftInvOn.injOn (f₁':=fun x : (_:ℕ)×(_:ℕ)×(_:ℕ)×ℕ => iv x.1 x.2.1 x.2.2.1 x.2.2.2) fun t h => (A t h).2.2.2.1) (fun t h => by simpa using (A t h).2.2.1) ?_ fun t h => ?_
 --> ⊢ ∀ i ∈ …, i ∉ (fun t => ⟨tf t, ⟨ti t, ⟨tj t, tr t⟩⟩⟩) '' ↑(rg NT) → xx i.fst i.snd.fst i.snd.snd.fst * ((∏ l ∈ rg (nk i.fst i.snd.fst), fc i.fst i.snd.fst i.snd.snd.fst l (i.snd.snd.snd / p2 l % 2)) * yy m i.fst i.snd.fst i.snd.snd.fst i.snd.snd.snd) = 0
 · rintro ⟨f,i,j,r⟩ h n;simp at h;obtain ⟨a,b,c,d⟩ := h
   --> f i j r : ℕ;  n : ⟨f, ⟨i, ⟨j, r⟩⟩⟩ ∉ (fun t => ⟨tf t, ⟨ti t, ⟨tj t, tr t⟩⟩⟩) '' ↑(rg NT);  a : f < nf
   --> b : i < bk f 3;  c : j < bk f 4;  d : r < 2 ^ nk f i
   --> ⊢ xx ⟨f, ⟨i, ⟨j, r⟩⟩⟩.fst ⟨f, ⟨i, ⟨j, r⟩⟩⟩.snd.fst ⟨f, ⟨i, ⟨j, r⟩⟩⟩.snd.snd.fst * ((∏ l ∈ rg (nk ⟨f, ⟨i, ⟨j, r⟩⟩⟩.fst ⟨f, ⟨i, ⟨j, r⟩⟩⟩.snd.fst), fc ⟨f, ⟨i, ⟨j, r⟩⟩⟩.fst ⟨f, ⟨i, ⟨j, r⟩⟩⟩.snd.fst ⟨f, ⟨i, ⟨j, r⟩⟩⟩.snd.snd.fst l (⟨f, ⟨i, ⟨j, r⟩⟩⟩.snd.snd.snd / p2 l % 2)) * yy m ⟨f, ⟨i, ⟨j, r⟩⟩⟩.fst ⟨f, ⟨i, ⟨j, r⟩⟩⟩.snd.fst ⟨f, ⟨i, ⟨j, r⟩⟩⟩.snd.snd.fst ⟨f, ⟨i, ⟨j, r⟩⟩⟩.snd.snd.snd) = 0
   rcases (B i (b.trans_le (single_le_sum (f:=(bk · 3)) (by simp) (mem_range.2 a))) f a).resolve_left b.not_ge j c r d with h|h
   --> h : dead f i j r ≠ 0
   obtain ⟨l,p,q⟩ := exists_ne_zero_of_sum_ne_zero h;simp at q;/-> l : ℕ;  p : l ∈ rg (nk f i);  q : r / p2 l % 2 = 1 ∧ cl f i j l = 0 -/ rw [prod_eq_zero p] <;> simp [fc,q]
   --> h : iv f i j r < NT ∧ tf (iv f i j r) = f ∧ ti (iv f i j r) = i ∧ tj (iv f i j r) = j ∧ tr (iv f i j r) = r
   exact (n ⟨_,mem_range.2 h.1,by simp [h]⟩).elim
 --> t : ℕ;  h : t ∈ rg NT  ⊢ (long)
 obtain ⟨-,e,-,-,c⟩ := A t h;rw [e,cf,mul_assoc];refine congrArg _ (congrArg _ ?_)
 --> e : so (sI t) = t
 --> c : ∀ l < len t, ∀ k < 3, if ky t / p2 (21 + k) % 2 = 0 then co (cd t l) k = raw (tf t) (ti t) (tj t) (tr t) l k + co (ky t) k else co (cd t l) k + raw (tf t) (ti t) (tj t) (tr t) l k = co (ky t) k
 --> ⊢ YY m t = yy m ⟨tf t, ⟨ti t, ⟨tj t, tr t⟩⟩⟩.fst ⟨tf t, ⟨ti t, ⟨tj t, tr t⟩⟩⟩.snd.fst ⟨tf t, ⟨ti t, ⟨tj t, tr t⟩⟩⟩.snd.snd.fst ⟨tf t, ⟨ti t, ⟨tj t, tr t⟩⟩⟩.snd.snd.snd
 rw [yy,←Iso.ex _ ⟨fun k => if ky t/p2 (21+k)%2=0 then 1 else -1,fun k => co (ky t) k-if ky t/p2 (21+k)%2=0 then 0 else 32,fun _ => ite_eq_or_eq ..,rfl⟩]
 --> ⊢ YY m t = Ex KK fun u => ∏ l ∈ rg (le0 ⟨tf t, ⟨ti t, ⟨tj t, tr t⟩⟩⟩.fst … …), (u ∘ fun x => (fun k => if ky t / p2 (21 + ↑k) % 2 = 0 then 1 else -1) * x + fun k => ↑(co (ky t) ↑k) - if ky t / p2 (21 + ↑k) % 2 = 0 then 0 else 32) (Pp m (raw ⟨tf t, ⟨ti t, ⟨tj t, tr t⟩⟩⟩.fst ⟨tf t, ⟨ti t, ⟨tj t, tr t⟩⟩⟩.snd.fst ….fst ⟨tf t, ⟨ti t, ⟨tj t, tr t⟩⟩⟩.snd.snd.snd l))
 refine Exc _ fun u _ => prod_congr rfl fun l p => congrArg u (funext fun k => ?_);have := c l (mr p) k k.2
 --> u : Fn m;  x✝ : ∀ (x : To m), u x * u x = 1;  l : ℕ
 --> p : l ∈ rg (le0 ⟨tf t, ⟨ti t, ⟨tj t, tr t⟩⟩⟩.fst ⟨tf t, ⟨ti t, ⟨tj t, tr t⟩⟩⟩.snd.fst ⟨tf t, ⟨ti t, ⟨tj t, tr t⟩⟩⟩.snd.snd.fst)
 --> k : Fin 3
 --> this : if ky t / p2 (21 + ↑k) % 2 = 0 then co (cd t l) ↑k = raw (tf t) (ti t) (tj t) (tr t) l ↑k + co (ky t) ↑k else co (cd t l) ↑k + raw (tf t) (ti t) (tj t) (tr t) l ↑k = co (ky t) ↑k
 --> ⊢ Pp m (co (cd t l)) k = (fun x => …) … k
 dsimp only [Pp,ca,ps,Pi.add_apply,Pi.mul_apply];/-> ⊢ ↑(↑(co (cd t l) ↑k) - 16) = (if ky t / p2 (21 + ↑k) % 2 = 0 then 1 else -1) * ↑(↑(raw (tf t) (ti t) (tj t) (tr t) l ↑k) - 16) + (↑(co (ky t) ↑k) - …) -/ split_ifs at this ⊢ <;> [rw [this];rw [←this]] <;> push_cast <;> ring
lemma blk (F : Facts) (h : 16 ≤ m) {f} (hf : f<NF) (f0 : f≠0) (f1 : f≠1) : 0 ≤ ∑ i∈rg (bk f 3),∑ j∈rg (bk f 4),xx f i j*it m f i j := by
 obtain ⟨d4,s2,s0,B,A⟩ := F.1 f hf;clear F
 --> d4 : bk f 1 < 4;  s2 : bk f 2 < 2;  s0 : bk f 1 < 3 ∨ bk f 2 = 0
 --> B : if bk f 0 = 3 ∨ f = 0 then bk f 1 = 3 ∧ bk f 4 = 1 ∧ ln (bk f 6) = 0 else bk f 4 = bk f 3 ∧ bk f 6 = bk f 5
 have J {i j l p} (a b c d) := Ppi m h ((A i a).2 l b).1 ((A j c).2 p d).1
 --> J : ∀ {i j l p : ℕ}, i < bk f 3 → l < ln (bk f 5 + i) → j < bk f 3 → p < ln (bk f 5 + j) → (Pp m (st (bk f 5 + i) l) = Pp m (st (bk f 5 + j) p) ↔ st (bk f 5 + i) l 0 = st (bk f 5 + j) p 0 ∧ st (bk f 5 + i) l 1 = st (bk f 5 + j) p 1 ∧ st (bk f 5 + i) l 2 = st (bk f 5 + j) p 2)
 have I {i l p} (a b c) (e : _=_) := (((A i a).2 l b).2.1 p c).resolve_right (not_not.2 ((J a b a c).1 e))
 --> I : ∀ {i l p : ℕ}, i < bk f 3 → l < ln (bk f 5 + i) → p < ln (bk f 5 + i) → Pp m (st (bk f 5 + i) l) = Pp m (st (bk f 5 + i) p) → l = p
 let P i l := Pp m (st (bk f 5+i) l)
 by_cases t : bk f 0=3 <;> simp [xx,t,f0,f1] at B ⊢
 --> t : bk f 0 = 3;  B : bk f 1 = 3 ∧ bk f 4 = 1 ∧ ln (bk f 6) = 0
 --> ⊢ 0 ≤ ∑ x ∈ rg (bk f 3), ∑ x_1 ∈ rg (bk f 4), Lf f x 0 * it m f x x_1
 · refine sum_nonneg fun i p => ?_;rw [mem_range] at p;have := (A i p).1;rw [if_pos t] at this;obtain ⟨n,e⟩ := Nat.exists_eq_add_one.2 this
   --> i : ℕ;  p : i < bk f 3;  this : 0 < ln (bk f 5 + i);  n : ℕ;  e : ln (bk f 5 + i) = n + 1
   --> ⊢ 0 ≤ ∑ x ∈ rg (bk f 4), Lf f i 0 * it m f i x
   suffices it m f i 0=0 by simp [B,this]
   let x := P i 0;have r := ((A i p).2 0 this).1
   --> r : ∀ k < 3, 0 < st (bk f 5 + i) 0 k ∧ st (bk f 5 + i) 0 k < 31
   have q (l) : Pp m (fs f i l 0)=x := by unfold fs;/-> ⊢ (Pp m fun k => if bk f 0 = 3 then if 0 = 1 ∧ k = l / 2 then st (bk f 5 + i) 0 k + 1 - l % 2 * 2 else st (bk f 5 + i) 0 k else if 0 = 0 then st (bk f 5 + i) l k else sr f (bk f 5 + i) l k) = x -/ simp [t,x,P]
   have w (d : Fin 3) : Pp m (fs f i (2*d) 1)=x+ei d ∧ Pp m (fs f i (2*d+1) 1)=x-ei d := by
    constructor <;> ext k <;> by_cases e : k=d <;> simp [x,P,Pp,ca,ps,fs,t,Nat.mul_add_div,Fin.val_inj,e,(r d d.2).1] <;> ring
   refine (Exc _ fun u U => ?_).trans (dlr KK x (fun u => (∏ l∈rg n,u (P i (l+1)))/∏ d,(2*KK d).exp*(KK d).cosh^2) fun u a => ?_)
   swap;congr! 2 with l g;/-> u : To m → ℝ;  a : ℝ;  l : ℕ;  g : l ∈ rg n  ⊢ Function.update u x a (P i (l + 1)) = u (P i (l + 1)) -/ exact Function.update_of_ne (fun k => by cases I p (by simpa [e] using g) this k) ..
   --> u : Fn m;  U : ∀ (x : To m), u x * u x = 1
   --> ⊢ ((∏ l ∈ rg (ln (bk f 5 + i)), u (Pp m (st (bk f 5 + i) l))) * ∏ l ∈ rg (ln (bk f 6 + 0)), u (Pp m (sr f (bk f 6 + 0) l))) * ∏ l ∈ rg (nk f i), (fc f i 0 l 0 + fc f i 0 l 1 * (u (Pp m (fs f i l 0)) * u (Pp m (fs f i l 1)))) = ((∏ l ∈ rg n, u (P i (l + 1))) / ∏ d, Real.exp (2 * KK d) * Real.cosh (KK d) ^ 2) * u x * Real.exp (u x * La KK u x)
   rw [show u x*La KK u x=∑ d,(2*KK d+KK d*-(u x*u (x+ei d))+KK d*-(u x*u (x-ei d))) by rw [La,mul_sum];congr! 1 with d;/-> d : Fin 3;  a✝ : d ∈ univ  ⊢ u x * (KK d * (2 * u x - u (x + ei d) - u (x - ei d))) = … + KK d * -(u x * u (x - ei d)) -/ linear_combination 2*KK d*U x]
   --> ⊢ … = … * Real.exp (∑ d, (2 * KK d + KK d * -(u x * u (x + ei d)) + KK d * -(u x * u (x - ei d))))
   have E (k y) := @exs k (-(u x*u y)) (by linear_combination u y^2*U x+U y)
   --> E : ∀ (k : ℝ) (y : To m), Real.exp (k * -(u x * u y)) = Real.cosh k * (1 + Real.tanh k * -(u x * u y))
   simp only [Real.exp_sum,Real.exp_add,E,←(w _).1,←(w _).2,←the];simp [B,e,nk,t,fc,cl,q,prod_range_succ',Fin.prod_univ_three,x,P];field_simp
 --> t : ¬bk f 0 = 3;  B : bk f 4 = bk f 3 ∧ bk f 6 = bk f 5
 --> ⊢ 0 ≤ ∑ x ∈ rg (bk f 3), ∑ x_1 ∈ rg (bk f 4), gr f x x_1 * it m f x x_1
 simp only [gr,sum_mul,←sum_comm (s:=rg (bk f 7)),B];refine sum_nonneg fun r _ => ?_
 --> r : ℕ;  x✝ : r ∈ rg (bk f 7)
 --> ⊢ 0 ≤ ∑ y ∈ rg (bk f 3), ∑ y_1 ∈ rg (bk f 3), Lf f y r * Lf f y_1 r * it m f y y_1
 by_cases d3 : bk f 1=3
 --> d3 : bk f 1 = 3
 · have e (a l) : Pp m (sr f a l)=Pp m (st a l) := by ext k;/-> k : Fin 3  ⊢ Pp m (sr f a l) k = Pp m (st a l) k -/ simp [Pp,ca,ps,sr,d3,k.2.ne]
   simp [it,nk,t,s0.resolve_left d3.not_lt,e,B,←Exm,←Exs];simp only [mul_mul_mul_comm (Lf ..) (Lf ..),←sum_mul_sum];/-> ⊢ 0 ≤ Ex KK fun u => (∑ i ∈ rg (bk f 3), Lf f i r * ∏ l ∈ rg (ln (bk f 5 + i)), u (Pp m (st (bk f 5 + i) l))) * ∑ i ∈ rg (bk f 3), Lf f i r * ∏ l ∈ rg (ln (bk f 5 + i)), u (Pp m (st (bk f 5 + i) l)) -/ exact Exp _ fun _ => mul_self_nonneg _
 --> d3 : ¬bk f 1 = 3
 obtain ⟨d,hd⟩ : ∃ d : Fin 3,bk f 1=d := ⟨⟨bk f 1,by omega⟩,rfl⟩
 have O {i l} (a : i<bk f 3) (b : l<ln (bk f 5+i)) : (Op d (bk f 2) (P i l) ↔ l<nk f i) ∧ (Op d (bk f 2) (P i l) → Cr d (bk f 2) (P i l)) := by
  have := ((A i a).2 l b).2.2.resolve_left d3;rw [hd] at this;have v : ((P i l d).val:ℤ)=(st _ l d-16)%_ := ZMod.val_intCast _
  --> this : if l < nk f i then st (bk f 5 + i) l ↑d = 16 ∧ bk f 2 = 1 else st (bk f 5 + i) l ↑d + bk f 2 < 17
  --> v : ↑(P i l d).val = (↑(st (bk f 5 + i) l ↑d) - 16) % ↑(2 * m + 4)
  unfold Op Cr;/-> ⊢ (0 < 2 * (P i l d).val + bk f 2 ∧ 2 * (P i l d).val + bk f 2 < 2 * m + 4 ↔ l < nk f i) ∧ (0 < 2 * (P i l d).val + bk f 2 ∧ 2 * (P i l d).val + bk f 2 < 2 * m + 4 → bk f 2 = 1 ∧ ((P i l d).val = 0 ∨ (P i l d).val = m + 1)) -/ by_cases e : st (bk f 5+i) l d=16 <;> [skip;rw [←Int.add_emod_right] at v] <;> rw [Int.emod_eq_of_lt] at v <;> split_ifs at this <;> omega
 have R {i l} (a : i<bk f 3) (b : l<ln (bk f 5+i)) : Pp m (sr f (bk f 5+i) l)=rf d (bk f 2) (P i l) := by
  have := ((A i a).2 l b).1 d d.2;ext k;by_cases e : k=d <;> simp [P,Pp,ca,ps,sr,rf,hd,Fin.val_inj,e];rw [Nat.sub_sub,Nat.cast_sub (by omega)];push_cast;/-> this : 0 < st (bk f 5 + i) l ↑d ∧ st (bk f 5 + i) l ↑d < 31;  k : Fin 3;  e : k = d  ⊢ 32 - (↑(bk f 2) + ↑(st (bk f 5 + i) l ↑d)) - 16 = -↑(bk f 2) - (↑(st (bk f 5 + i) l ↑d) - 16) -/ ring
 let S i := (rg (ln (bk f 5+i))).image (P i)
 refine (rp KK d _ s2 (mul_pos (by norm_num [be]) (cpos d)) _ (Lf f · r) (fun i => if i<bk f 3 then S i else ∅) fun i => ?_).trans_eq (sum_congr rfl fun i a => sum_congr rfl fun j b => congrArg _ (Exc _ fun u _ => ?_))
 --> i : ℕ  ⊢ ∀ z ∈ if i < bk f 3 then S i else ∅, Op d (bk f 2) z → Cr d (bk f 2) z
 split_ifs with a;exact forall_mem_image.2 fun l b => (O a (mr b)).2;/-> a : ¬i < bk f 3  ⊢ ∀ z ∈ ∅, Op d (bk f 2) z → Cr d (bk f 2) z -/ simp
 --> i : ℕ;  a : i ∈ rg (bk f 3);  j : ℕ;  b : j ∈ rg (bk f 3);  u : Fn m
 --> x✝ : ∀ (x : To m), u x * u x = 1
 --> ⊢ Kn KK d (bk f 2) (if i < bk f 3 then S i else ∅) (if j < bk f 3 then S j else ∅) u = ((∏ l ∈ rg (ln (bk f 5 + i)), u (Pp m (st (bk f 5 + i) l))) * ∏ l ∈ rg (ln (bk f 6 + j)), u (Pp m (sr f (bk f 6 + j) l))) * ∏ l ∈ rg (nk f i), (fc f i j l 0 + fc f i j l 1 * (u (Pp m (fs f i l 0)) * u (Pp m (fs f i l 1))))
 rw [mem_range] at a b;have n := (A i a).1;rw [if_neg t] at n;simp only [a,b,if_true,Kn,B]
 --> a : i < bk f 3;  b : j < bk f 3;  n : nk f i ≤ ln (bk f 5 + i)
 --> ⊢ (((∏ x ∈ S i, u x) * ∏ x ∈ S j, u (rf d (bk f 2) x)) * ∏ x ∈ S i, if x ∈ S j ∧ Op d (bk f 2) x then (Real.tanh (KK d) + 1 / Real.tanh (KK d)) * (u x * u (rf d (bk f 2) x)) - 1 else 1) = (… * ∏ x ∈ rg (ln (bk f 5 + j)), u (Pp m (sr f (bk f 5 + j) x))) * …
 iterate 3 rw [prod_image fun _ p _ q => I ‹_› (mr p) (mr q)]
 --> ⊢ (((∏ x ∈ rg (ln (bk f 5 + i)), u (Pp m (st (bk f 5 + i) x))) * ∏ x ∈ rg (ln (bk f 5 + j)), u (rf d (bk f 2) (Pp m (st (bk f 5 + j) x)))) * ∏ x ∈ rg (ln (bk f 5 + i)), if Pp m (st (bk f 5 + i) x) ∈ S j ∧ Op d (bk f 2) (Pp m (st (bk f 5 + i) x)) then … * (u (Pp m (st (bk f 5 + i) x)) * u (rf d (bk f 2) (Pp m (st (bk f 5 + i) x)))) - 1 else 1) = …
 congr 1;congr! 3 with l p;/-> l : ℕ;  p : l ∈ rg (ln (bk f 5 + j))  ⊢ rf d (bk f 2) (Pp m (st (bk f 5 + j) l)) = Pp m (sr f (bk f 5 + j) l) -/ rw [R b (mr p)]
 --> ⊢ (∏ x ∈ rg (ln (bk f 5 + i)), …) = …
 refine (prod_subset_one_on_sdiff (range_mono n) (fun l p => if_neg fun q => ?_) fun l p => ?_).symm <;> simp at p;/-> l : ℕ;  q : Pp m (st (bk f 5 + i) l) ∈ S j ∧ Op d (bk f 2) (Pp m (st (bk f 5 + i) l));  p : l < ln (bk f 5 + i) ∧ nk f i ≤ l  ⊢ False -/ exact p.2.not_gt ((O a p.1).1.1 q.2)
 --> l : ℕ;  p : l < nk f i
 --> ⊢ fc f i j l 0 + … = if Pp m (st (bk f 5 + i) l) ∈ S j ∧ Op d (bk f 2) (Pp m (st (bk f 5 + i) l)) then (Real.tanh (KK d) + 1 / Real.tanh (KK d)) * (u (Pp m (st (bk f 5 + i) l)) * u (rf d (bk f 2) (Pp m (st (bk f 5 + i) l)))) - 1 else 1
 have q := p.trans_le n
 --> q : l < ln (bk f 5 + i)
 have : P i l∈S j ↔ cl f i j l≠0 := by simp [S,cl,t,B];/-> ⊢ (∃ a < ln (bk f 5 + j), P j a = P i l) ↔ ∃ x < ln (bk f 5 + j), st (bk f 5 + i) l 0 = st (bk f 5 + j) x 0 ∧ st (bk f 5 + i) l 1 = st (bk f 5 + j) x 1 ∧ st (bk f 5 + i) l 2 = st (bk f 5 + j) x 2 -/ exact exists_congr fun _ => and_congr_right fun c => eq_comm.trans (J a q b c)
 erw [if_congr (and_congr this (O a q).1) rfl rfl];unfold fs;by_cases c : cl f i j l=0 <;> simp [fc,c,t,R a q,hd,the,p,P];/-> c : ¬cl f i j l = 0  ⊢ -1 + (Real.tanh (KK d) + (Real.tanh (KK d))⁻¹) * (u (Pp m fun k => st (bk f 5 + i) l k) * …) = (Real.tanh (KK d) + (Real.tanh (KK d))⁻¹) * (u (Pp m (st (bk f 5 + i) l)) * u (rf d (bk f 2) (Pp m (st (bk f 5 + i) l)))) - 1 -/ ring
theorem main : Facts → Upper (0.30571) := by
 intro F;refine csInf_le ⟨0,by rintro _ (rfl|h);simp;exact h.1⟩ (.inr ⟨by norm_num,by_contra fun no => ?_⟩)
 --> F : Facts;  no : ¬Ordered 0.30571  ⊢ False
 obtain ⟨a,b,c,d,e,f,g,A,B⟩ := F.2.1
 --> a : bk 0 0 = 4;  b : bk 0 2 = 0;  c : bk 0 3 = 3;  d : bk 1 0 = 2;  e : bk 1 1 = 3;  f : bk 1 2 = 0
 --> g : 10 ^ 18 ≤ bb NB
 --> A : ∀ i < 3, ln (bk 0 5 + i) = 2 ∧ ∀ k < 3, st (bk 0 5 + i) 1 k = st (bk 0 5 + i) 0 k + if k = i then 1 else 0
 --> B : ∀ i < bk 1 3, ln (bk 1 5 + i) = 1
 obtain ⟨E,E0,H⟩ := ir KK (by norm_num) no rfl (fun m i => by
  --> m : ℕ;  i : Fin 3  ⊢ 0 ≤ ka KK m i ∧ ka KK m i ≤ 9
  clear * -;have a := abs_le.1 (@Exb m KK (fun u => u 0*u (ei i)) (by grind [sv]));have b := (KK i).tanh_lt_one
  --> a : (-1 ≤ Ex KK fun u => u 0 * u (ei i)) ∧ (Ex KK fun u => u 0 * u (ei i)) ≤ 1
  --> b : Real.tanh (KK i) < 1
  have c : 0.147 ≤ (KK i).tanh := by
   refine le_trans ?_ (@tmon 0.15 _ (by fin_cases i <;> norm_num [KK,coupling,be]));rw [Real.tanh_eq,Real.exp_neg];field_simp;/-> ⊢ 0.147 * (Real.exp 0.15 ^ 2 + 1) ≤ Real.exp 0.15 ^ 2 - 1 -/ nlinarith only [@Real.quadratic_le_exp_of_nonneg 0.15 (by norm_num)]
  unfold ka GG;generalize (KK i).tanh=t at b c;have : 0<t := (by linarith);constructor <;> field_simp <;> nlinarith) g
 --> E : (m : ℕ) → Fn m;  E0 : ∀ (m : ℕ) (k : To m), 0 ≤ E m k
 --> H : ∀ (x : Site), ∀ᶠ (m : ℕ) in atTop, |av (E m) (ca m x) + GG KK (ca m x) - ∑ i, ka KK m i * (ww i ^ 2 * (2 * CV x - CV (x + ee i) - CV (x - ee i)))| ≤ 3e-7
 clear g;let P i := ps (st (bk 1 5+i) 0);let I := rg (bk 1 3)
 obtain ⟨m,H,h⟩ := ((I.eventually_all.2 fun i _ => I.eventually_all.2 fun j _ => H (P j-P i)).and (eventually_ge_atTop 16)).exists
 --> m : ℕ
 --> H : ∀ i ∈ I, ∀ i_1 ∈ I, |av (E m) (ca m (P i_1 - P i)) + GG KK (ca m (P i_1 - P i)) - ∑ i_2, ka KK m i_2 * (ww i_2 ^ 2 * (2 * CV (P i_1 - P i) - CV (P i_1 - P i + ee i_2) - CV (P i_1 - P i - ee i_2)))| ≤ 3e-7
 --> h : 16 ≤ m
 obtain ⟨n,N⟩ : ∃ n,NF=n+2 := ⟨NF-2,rfl⟩
 have S := (flat m F).trans_le (abl m);rw [N,sum_range_succ',sum_range_succ'] at S
 --> S : ∑ k ∈ rg n, ∑ i ∈ rg (bk (k + 1 + 1) 3), ∑ j ∈ rg (bk (k + 1 + 1) 4), xx (k + 1 + 1) i j * it m (k + 1 + 1) i j + ∑ i ∈ rg (bk (0 + 1) 3), ∑ j ∈ rg (bk (0 + 1) 4), xx (0 + 1) i j * it m (0 + 1) i j + ∑ i ∈ rg (bk 0 3), ∑ j ∈ rg (bk 0 4), xx 0 i j * it m 0 i j ≤ ∑ t ∈ rg NT, if br t = 0 then 0 else if od (so t) = 0 then ac t + cf (so t) else |ac t + cf (so t)|
 have T := sum_nonneg (s:=rg n) fun f p => blk m F h (f:=f+1+1) (by simpa [N] using p) (by simp) (by simp)
 --> T : 0 ≤ ∑ i ∈ rg n, ∑ i_1 ∈ rg (bk (i + 1 + 1) 3), ∑ j ∈ rg (bk (i + 1 + 1) 4), xx (i + 1 + 1) i_1 j * it m (i + 1 + 1) i_1 j
 have u := (F.1 0 (by decide)).2.2.2.1;have v := (F.1 1 (by decide)).2.2.2.1;simp [d] at u v
 --> u : bk 0 1 = 3 ∧ bk 0 4 = 1 ∧ ln (bk 0 6) = 0;  v : bk 1 4 = bk 1 3 ∧ bk 1 6 = bk 1 5
 have X (i : Fin 3) : it m 0 i 0=GG KK (@ei m i) := by
  have := A i i.2;simp [it,nk,a,b,u,this.1,prod_range_succ,GGe];congr 1;ext k;/-> this : ln (bk 0 5 + ↑i) = 2 ∧ ∀ k < 3, st (bk 0 5 + ↑i) 1 k = st (bk 0 5 + ↑i) 0 k + if k = ↑i then 1 else 0;  k : Fin 3  ⊢ (Pp m (st (bk 0 5 + ↑i) 1) - Pp m (st (bk 0 5 + ↑i) 0)) k = ei i k -/ simp [Pp,ca,ps,this.2 k k.2,Fin.val_inj,Pi.single_apply]
 have Y (i) (p : i∈I) (j) (q : j∈I) : xx 1 i j*it m 1 i j= -(gr 1 i j*GG KK (ca m (P j-P i))) := by
  simp [it,nk,d,f,v,B _ (mr p),B _ (mr q),GGe,xx];left;congr 2;ext k;/-> k : Fin 3  ⊢ Pp m (sr 1 (bk 1 5 + j) 0) k = ca m (P j) k -/ simp [Pp,ca,P,ps,sr,e,k.2.ne]
 have V (k : Fin 3) : va k=∑ i∈I,∑ j∈I,gr 1 i j*(ww k^2*(2*CV (P j-P i)-CV (P j-P i+ee k)-CV (P j-P i-ee k))) := by
  have e (i j e) (l : Fin 3) : (P j l-P i l+((e:ℕ)-1)*ee k l).natAbs=di i j k e l := by clear * -;simp only [di,P,ps,Pi.single_apply];/-> ⊢ (↑(st (bk 1 5 + j) 0 ↑l) - 16 - (↑(st (bk 1 5 + i) 0 ↑l) - 16) + (↑e - 1) * if l = k then 1 else 0).natAbs = (st (bk 1 5 + j) 0 ↑l + if ↑l = ↑k then e else 1) - (st (bk 1 5 + i) 0 ↑l + 1) + (st (bk 1 5 + i) 0 ↑l + 1 - (st (bk 1 5 + j) 0 ↑l + if ↑l = ↑k then e else 1)) -/ split_ifs <;> omega
  have c (i j u) : ce i j k u=_ := congr(cv $(e i j u 0) $(e i j u 1) $(e i j u 2)).symm
  --> c : ∀ (i j u : ℕ), ce i j (↑k) u = cv (P j 0 - P i 0 + (↑u - 1) * ee k 0).natAbs (P j 1 - P i 1 + (↑u - 1) * ee k 1).natAbs (P j 2 - P i 2 + (↑u - 1) * ee k 2).natAbs
  norm_num [va,c,CV,ww,I,←sub_eq_add_neg]
 have Z : 0 ≤ ∑ i∈I,∑ j∈I,gr 1 i j*av (E m) (ca m (P j-P i)) := by
  simp only [av,sum_div,mul_sum,←sum_comm (s:=(univ : Finset (To m)))];refine sum_nonneg fun k _ => ?_
  --> k : To m;  x✝ : k ∈ univ
  --> ⊢ 0 ≤ ∑ y ∈ I, ∑ y_1 ∈ I, gr 1 y y_1 * (E m k * cs k (ca m (P y_1 - P y)) / (2 * ↑m + 4) ^ 3)
  simp only [gr,sum_mul,←sum_comm (s:=rg (bk 1 7))];refine sum_nonneg fun r _ => ?_
  --> r : ℕ;  x✝ : r ∈ rg (bk 1 7)
  --> ⊢ 0 ≤ ∑ y ∈ I, ∑ y_1 ∈ I, Lf 1 y r * Lf 1 y_1 r * (E m k * cs k (ca m (P y_1 - P y)) / (2 * ↑m + 4) ^ 3)
  let z i := ZMod.stdAddChar (k ⬝ᵥ ca m (P i));have := E0 m k
  --> this : 0 ≤ E m k
  refine (by positivity : 0 ≤ ((∑ i∈I,Lf 1 i r*(z i).re)^2+(∑ i∈I,Lf 1 i r*(z i).im)^2)*(E m k/(2*m+4)^3)).trans_eq ?_
  --> ⊢ ((∑ i ∈ I, Lf 1 i r * (z i).re) ^ 2 + (∑ i ∈ I, Lf 1 i r * (z i).im) ^ 2) * (E m k / (2 * ↑m + 4) ^ 3) = …
  simp only [pow_two,sum_mul_sum,←sum_add_distrib];simp only [sum_mul];congr! 2;rw [cas];simp [cs,z,sub_eq_add_neg,AddChar.map_add_eq_mul,AddChar.map_neg_eq_conj];/-> a✝¹ : x✝¹ ∈ I;  a✝ : x✝ ∈ I  ⊢ (long) -/ ring
 have W := sum_le_sum fun i p => sum_le_sum fun j q => le_of_abs_le ((abs_mul ..).trans_le (mul_le_mul_of_nonneg_left (H i p j q) (abs_nonneg (gr 1 i j))))
 --> W : ∑ i ∈ I, ∑ i_1 ∈ I, gr 1 i i_1 * (av (E m) (ca m (P i_1 - P i)) + GG KK (ca m (P i_1 - P i)) - ∑ i_2, ka KK m i_2 * (ww i_2 ^ 2 * (2 * CV (P i_1 - P i) - CV (P i_1 - P i + ee i_2) - CV (P i_1 - P i - ee i_2)))) ≤ ∑ i ∈ I, ∑ i_1 ∈ I, |gr 1 i i_1| * 3e-7
 simp only [mul_sub (gr ..),mul_add (gr ..),sum_sub_distrib,sum_add_distrib,←sum_mul,Fin.sum_univ_three,mul_left_comm _ (ka ..),←mul_sum,←V] at W
 --> W : ∑ x ∈ I, ∑ x_1 ∈ I, gr 1 x x_1 * av (E m) (ca m (P x_1 - P x)) + ∑ x ∈ I, ∑ x_1 ∈ I, gr 1 x x_1 * GG KK (ca m (P x_1 - P x)) - (ka KK m 0 * va ↑0 + ka KK m 1 * va ↑1 + ka KK m 2 * va ↑2) ≤ (∑ i ∈ I, ∑ i_1 ∈ I, |gr 1 i i_1|) * 3e-7
 have L := F.2.2.2.2.1;rw [zero_add,v.1,sum_congr rfl fun i p => sum_congr rfl (Y i p),c,u.2.1] at S
 --> S : … + ∑ i ∈ I, ∑ x ∈ I, -(gr 1 i x * GG KK (ca m (P x - P i))) + ∑ i ∈ rg 3, ∑ j ∈ rg 1, xx 0 i j * it m 0 i j ≤ …
 --> L : (∑ t ∈ rg NT, if br t = 0 then 0 else if od (so t) = 0 then ac t + cf (so t) else |ac t + cf (so t)|) + ∑ d ∈ rg 3, (th d + 1 / th d) * va d + 3e-7 * ∑ i ∈ rg (bk 1 3), ∑ j ∈ rg (bk 1 3), |gr 1 i j| < 0
 simp only [sum_range_one,sum_range (n:=3),X,sum_neg_distrib,show ∀ i,xx 0 i 0= -2*va i from fun _ => if_pos rfl,Fin.sum_univ_three,I,ka,←the] at S L W Z;linarith only [S,T,Z,W,L]

end
end
```
